# A baryon of relativistic quarks: bounds proved in Lean

## Problem

I want a rigorous lower bound on the ground-state energy of three light quarks with relativistic kinetic energies, as in relativized quark models of the nucleon. The Hamiltonian is the spinless Salpeter one: the sum of √(p² + m²) over the quarks, with m = 0.2 GeV, plus 0.085 r − 0.25/r for each pair. Energies are in GeV and lengths in GeV⁻¹, with ħ = c = 1. Colour makes the state antisymmetric, and the spatial ground state is symmetric of its own accord, so no symmetry is imposed. The known value, from my own variational calculation with explicitly correlated Gaussians, is 2.00660049 GeV.

## Result

The exact value is between 2.0066004930360448889283487812233 and 2.006600493036044888928348781352. The bounds differ by 6.4e-29 of the upper one. The known value quoted above is only approximate.

## The claim in Lean 4

```lean
import Mathlib

open MeasureTheory

abbrev Space := EuclideanSpace ℝ (Fin 3)

/-- The mass of each of the first two quarks, in GeV. -/
noncomputable def pairMass : ℝ := 0.2

/-- The mass of the third quark, in GeV. -/
noncomputable def thirdMass : ℝ := 0.2

/-- The slope of each pair's confining potential, in GeV². -/
noncomputable def tension : ℝ := 0.085

/-- The strength of each pair's Coulomb attraction. -/
noncomputable def coulomb : ℝ := 0.25

/-- The density of the particles' momenta, which has the same integral as `ψ²`. -/
noncomputable def momentumDensity {N : ℕ} (ψ : (Fin N → Space) → ℝ) (p : Fin N → Space) : ℝ :=
  ‖∫ x : Fin N → Space, Complex.exp (-Complex.I * (∑ i, inner ℝ (p i) (x i) : ℝ)) * ψ x‖ ^ 2 /
    (2 * Real.pi) ^ (3 * N)

/-- The sum of a function of distance over all pairs of particles. -/
noncomputable def pairSum {N : ℕ} (v : ℝ → ℝ) (x : Fin N → Space) : ℝ :=
  ∑ i, ∑ j ∈ Finset.Iio i, v ‖x i - x j‖

noncomputable def energy (ψ : (Fin 3 → Space) → ℝ) : ℝ :=
  (∫ p : Fin 3 → Space,
      (∑ i, Real.sqrt (‖p i‖ ^ 2 + ![pairMass, pairMass, thirdMass] i ^ 2)) * momentumDensity ψ p) +
    ∫ x, pairSum (fun r => tension * r - coulomb / r) x * ψ x ^ 2

def Claim (bound : ℝ) : Prop :=
  ∀ ψ : (Fin 3 → Space) → ℝ, ContDiff ℝ (⊤ : ℕ∞) ψ → HasCompactSupport ψ →
    bound * (∫ x, ψ x ^ 2) ≤ energy ψ
```

## Numerical facts

These assertions were checked in ball arithmetic. The proof assumes them, as the proposition `Facts` about exact real numbers, with their definitions in the namespace `Numerics`. A body of `...` stands for an array in the certificate.

```python
# Finite facts for the three-quark spinless Salpeter bound. solver/README.md gives the argument.
# A Gaussian with exponents a(l) is exp(-a(0) r12^2 - a(1) r02^2 - a(2) r01^2).
bits = 128
eLow = real(2.0066004930360448889283487812233)
eUp = real(2.006600493036044888928348781352)
sigma = real(0.085)
alpha = real(0.25)

def mass(i: Nat) -> Real:
    return real(0.2) if i < 2 else real(0.2)

# The three kinds of term are w = 0 (kinetic), 1 (linear) and 2 (Coulomb).
def strength(w: Nat) -> Real:
    return real(1) if w == 0 else sigma if w == 1 else -alpha

def det3(a: Real, b: Real, c: Real) -> Real:
    return a * b + b * c + c * a

# ---- Part 1. With a fraction kappa of each term set aside, H is still above `eLow` on a hyperplane. ----
def kappa(w: Nat) -> Real: ...
def cut(i: Nat) -> Real: ...
def share(l: Nat) -> Real: ...
def jumps() -> Nat: ...
def rho(i: Nat, k: Nat) -> Real: ...
def rate(i: Nat, k: Nat) -> Real: ...
def rest(i: Nat) -> Real: ...
def ref(l: Nat) -> Real: ...
def gain() -> Real: ...
def touch(i: Nat, k: Nat, l: Nat) -> Real: ...
def terms() -> Nat: ...
def phiC(j: Nat) -> Real: ...
def phiA(j: Nat, l: Nat) -> Real: ...
def cells() -> Nat: ...
def radius(l: Nat, x: Nat) -> Real: ...
def level(l: Nat, x: Nat) -> Real: ...
def pSteps() -> Nat: ...

theta = (1 + kappa(2)) * alpha * pi / 2
refD = det3(ref(0), ref(1), ref(2))

# Of the Coulomb singularity of pair l, particle l + 1 cancels the fraction share(l), and particle l + 2 the rest.
def duty(i: Nat) -> Real:
    return theta * (share((i + 2) % 3) + (1 - share((i + 1) % 3)))

def refB(i: Nat) -> Real:
    return ref((i + 1) % 3) + ref((i + 2) % 3)

assert all(0 < kappa(w) for w in range(3)) and kappa(1) <= 1 and all(duty(i) <= 1 - kappa(0) and 0 < cut(i) and 0 <= share(i) and share(i) <= 1 for i in range(3))
assert 0 < refD and 0 < refB(0)
assert all(0 < rho(i, k) and rho(i, k) < 1 and 0 <= rate(i, k) for i in range(3) for k in range(jumps()))
assert all(0 < phiC(j) and all(0 <= phiA(j, l) for l in range(3)) for j in range(terms()))
assert 0 < terms() and all(phiA(0, l) == 0 for l in range(3))

# The kinetic energy is above finitely many Gaussian jumps, plus the short jumps that cancel the Coulomb singularity.
@table(3, jumps())
def step2(i: Nat, k: Nat) -> Real:
    return (1 - rho(i, k) ** 2) / (rho(i, k) * refB(i))

def kinLow(i: Nat, p: Real) -> Real:
    short = p * erf(p / (2 * cut(i))) - 2 / sqrt(pi) * cut(i) * (1 - exp(-(p / (2 * cut(i))) ** 2))
    return rest(i) + sum(rate(i, k) * (1 - exp(-(step2(i, k) * p ** 2 / 4))) for k in range(jumps())) + duty(i) * short

def kinTop(i: Nat) -> Real:
    return rest(i) + sum(rate(i, k) for k in range(jumps()))

@table(pSteps() + 1)
def pNode(s: Nat) -> Real:
    return (exp(real(s) / 10000) - 1) / 4

assert all(kinLow(i, pNode(s + 1)) <= (1 - kappa(0)) * sqrt(pNode(s) ** 2 + mass(i) ** 2) for i in range(3) for s in range(pSteps()))
assert all(kinTop(i) <= (1 - kappa(0) - duty(i)) * pNode(pSteps()) for i in range(3))

# The potential that remains is above a function that is piecewise linear in r^2.
def well(a: Real, r: Real) -> Real:
    return 2 / sqrt(pi) * (a * (1 - erf(a * r)) + (real(0) if r == 0 else (1 - exp(-(a * r) ** 2)) / (sqrt(pi) * r)))

def pot(l: Nat, r: Real) -> Real:
    return (1 - kappa(1)) * sigma * r - theta * (share(l) * well(cut((l + 1) % 3), r) + (1 - share(l)) * well(cut((l + 2) % 3), r))

def between(l: Nat, x: Nat, s: Nat) -> Real:
    return radius(l, x) + (radius(l, x + 1) - radius(l, x)) * (real(s) / 256)

def chord(l: Nat, x: Nat, z: Real) -> Real:
    return level(l, x) + (level(l, x + 1) - level(l, x)) / (radius(l, x + 1) ** 2 - radius(l, x) ** 2) * (z - radius(l, x) ** 2)

assert all(radius(l, 0) == 0 for l in range(3))
assert all(0 <= radius(l, x) and radius(l, x) < radius(l, x + 1) and level(l, x) <= level(l, x + 1)
           and all(chord(l, x, between(l, x, s + 1) ** 2) <= pot(l, between(l, x, s)) for s in range(256))
           for l in range(3) for x in range(cells()))

# The guide function Phi is above a Gaussian for each jump, and those Gaussians obey a Poincare inequality.
def phiTerm(j: Nat, z0: Real, z1: Real, z2: Real) -> Real:
    return phiC(j) * exp(-(phiA(j, 0) * z0 + phiA(j, 1) * z1 + phiA(j, 2) * z2))

@table(3, jumps())
def touchValue(i: Nat, k: Nat) -> Real:
    return sum(phiTerm(j, touch(i, k, 0), touch(i, k, 1), touch(i, k, 2)) for j in range(terms()))

@table(3, jumps(), 3)
def touchSlope(i: Nat, k: Nat, l: Nat) -> Real:
    return sum(phiTerm(j, touch(i, k, 0), touch(i, k, 1), touch(i, k, 2)) * phiA(j, l) for j in range(terms())) / touchValue(i, k)

def spare(i: Nat, k: Nat, l: Nat) -> Real:
    own = (ref(i) - (1 - rho(i, k)) * ref((i + 1) % 3) * ref((i + 2) % 3) / ((1 + rho(i, k)) * refB(i))) / 2
    return (own if l == i else ref(l) / (1 + rho(i, k))) - touchSlope(i, k, l)

def height(i: Nat, k: Nat) -> Real:
    return touchValue(i, k) * exp(sum(touchSlope(i, k, l) * touch(i, k, l) for l in range(3)))

def flow(i: Nat, k: Nat) -> Real:
    return rate(i, k) * height(i, k) ** 2 * sqrt(rho(i, k)) ** 3

def covar(i: Nat, r: Real, l: Nat) -> Real:
    return ref(l) / (4 * refD) - ((1 - r) / (4 * refB(i)) if l == i else real(0))

def covar1(i: Nat, r: Real, u: Nat, v: Nat) -> Real:
    return covar(i, r, 2) + ((covar(i, r, 0) if u == 0 else covar(i, r, 1)) if u == v else real(0))

def covar2(i: Nat, r: Real, u: Nat, v: Nat) -> Real:
    return covar1(i, r, u // 2, v // 2) * covar1(i, r, u % 2, v % 2)

assert all(0 < det3(spare(i, k, 0), spare(i, k, 1), spare(i, k, 2)) and 0 < spare(i, k, 1) + spare(i, k, 2)
           for i in range(3) for k in range(jumps()))
assert psd(4, lambda u, v: (sum(flow(i, k) for i in range(3) for k in range(jumps())) - gain()) * covar2(0, 1, u, v)
           - sum(flow(i, k) * covar2(i, rho(i, k), u, v) for i in range(3) for k in range(jumps())))

# On each box of squared distances, the local energy of Phi is above a concave function, which is checked at the corners.
def shrink(i: Nat, k: Nat, j: Nat) -> Real:
    return 1 + (phiA(j, (i + 1) % 3) + phiA(j, (i + 2) % 3)) * step2(i, k)

def jumpC(i: Nat, k: Nat, j: Nat) -> Real:
    return rate(i, k) * (phiC(j) * sqrt(1 / shrink(i, k, j)) ** 3)

def jumpA(i: Nat, k: Nat, j: Nat, l: Nat) -> Real:
    return phiA(j, i) + step2(i, k) * phiA(j, (i + 1) % 3) * phiA(j, (i + 2) % 3) / shrink(i, k, j) if l == i else phiA(j, l) / shrink(i, k, j)

@table(3, cells() + 1, 3, jumps(), terms())
def jumpE(l: Nat, x: Nat, i: Nat, k: Nat, j: Nat) -> Real:
    return (jumpC(i, k, j) if l == 0 else real(1)) * exp(-(jumpA(i, k, j, l) * radius(l, x) ** 2))

@table(3, cells() + 1, terms())
def cornerE(l: Nat, x: Nat, j: Nat) -> Real:
    return (phiC(j) if l == 0 else real(1)) * exp((ref(l) / 2 - phiA(j, l)) * radius(l, x) ** 2)

@table(3, cells())
def middle(l: Nat, x: Nat) -> Real:
    return (radius(l, x) ** 2 + radius(l, x + 1) ** 2) / 2

@table(3, cells(), terms())
def middleE(l: Nat, x: Nat, j: Nat) -> Real:
    return (phiC(j) if l == 0 else real(1)) * exp(-(phiA(j, l) * middle(l, x)))

def triangle(x: Nat, y: Nat, z: Nat, u: Nat, v: Nat, w: Nat) -> Nat:
    return 1 if radius(0, x) <= radius(1, v) + radius(2, w) and radius(1, y) <= radius(2, w) + radius(0, u) and radius(2, z) <= radius(0, u) + radius(1, v) else 0

@table(cells() + 1, cells() + 1, cells() + 1)
def near(x: Nat, y: Nat, z: Nat) -> Nat:
    return triangle(x - 1, y - 1, z - 1, min(x + 1, cells()), min(y + 1, cells()), min(z + 1, cells()))

@table(cells() + 1, cells() + 1, cells() + 1)
def cornerJump(x: Nat, y: Nat, z: Nat) -> Real:
    return sum(jumpE(0, x, i, k, j) * jumpE(1, y, i, k, j) * jumpE(2, z, i, k, j)
               for i in range(3) for k in range(jumps()) for j in range(terms())) if near(x, y, z) == 1 else real(0)

@table(cells() + 1, cells() + 1, cells() + 1)
def cornerPhi(x: Nat, y: Nat, z: Nat) -> Real:
    return sum(cornerE(0, x, j) * cornerE(1, y, j) * cornerE(2, z, j) for j in range(terms())) if near(x, y, z) == 1 else real(0)

total = sum(kinTop(i) for i in range(3))

def badCorner(x: Nat, y: Nat, z: Nat, u: Nat, v: Nat, w: Nat, s: Real, q: Real, a0: Real, a1: Real, a2: Real) -> Nat:
    tilt = exp(a0 * (radius(0, u) ** 2 - middle(0, x)) + a1 * (radius(1, v) ** 2 - middle(1, y)) + a2 * (radius(2, w) ** 2 - middle(2, z)))
    value = level(0, u) + level(1, v) + level(2, w) + total - cornerJump(u, v, w) * tilt / s + gain() * (3 * q ** 2 - 2 * q ** 3 * cornerPhi(u, v, w))
    return 0 if near(u, v, w) == 1 and eLow <= value else 1

def badCorners(x: Nat, y: Nat, z: Nat) -> Nat:
    @table(terms())
    def piece(j: Nat) -> Real:
        return middleE(0, x, j) * middleE(1, y, j) * middleE(2, z, j)
    s = sum(piece(j) for j in range(terms()))
    @table(3)
    def slope(l: Nat) -> Real:
        return sum(piece(j) * phiA(j, l) for j in range(terms())) / s
    q = exp(-(ref(0) * middle(0, x) + ref(1) * middle(1, y) + ref(2) * middle(2, z)) / 2) / s
    return sum(badCorner(x, y, z, x + u, y + v, z + w, s, q, slope(0), slope(1), slope(2)) for u in range(2) for v in range(2) for w in range(2))

jumpTotal = sum(jumpC(i, k, j) for i in range(3) for k in range(jumps()) for j in range(terms()))
assert all(triangle(x, y, z, x + 1, y + 1, z + 1) == 0 or badCorners(x, y, z) == 0
           for x in range(cells()) for y in range(cells()) for z in range(cells()))
assert 0 <= gain() and all(eLow <= pot(l, radius(l, cells())) + pot((l + 1) % 3, 0) + pot((l + 2) % 3, 0) + total - jumpTotal / phiC(0) for l in range(3))

# ---- Part 2. Taylor tables of the integral of p^2 T^(1 or -1) exp(-u p^2), from the trapezoidal rule. ----
def same() -> Nat: ...
def mesh() -> Real: ...
def sStart() -> Real: ...
def sCount(i: Nat) -> Nat: ...
def uStart() -> Real: ...
def uCount() -> Nat: ...
def fine() -> Nat: ...
def delta() -> Real: ...
def degree() -> Nat: ...

@table(uCount() + 1)
def uNode(k: Nat) -> Real:
    return exp(uStart() + mesh() * k / fine())

@table(uCount() + 1)
def uInverse(k: Nat) -> Real:
    return 1 / uNode(k)

@table(3, max(sCount(0), sCount(2)))
def sWeight(i: Nat, n: Nat) -> Real:
    return mesh() / sqrt(pi) * exp((sStart() + mesh() * n) / 2 - mass(i) ** 2 * exp(sStart() + mesh() * n))

@table(fine(), degree() + 2, max(sCount(0), sCount(2)) + uCount() // fine())
def ratio(r: Nat, d: Nat, n: Nat) -> Real:
    return 1 / sqrt(1 + exp(sStart() - uStart() + mesh() * (n + (real(r) - uCount()) / fine()))) ** (2 * d + 3)

def moment(i: Nat, k: Nat, d: Nat) -> Real:
    r = (uCount() - k) % fine()
    o = (uCount() - k) // fine()
    return sqrt(pi) / 4 * prod(real(j) + 1.5 for j in range(d)) / sqrt(uNode(k)) ** (2 * d + 3) * sum(sWeight(i, n) * ratio(r, d, n + o) for n in range(sCount(i)))

# Class c stands for particle 2 - 2 c. If the three quarks are the same, only class 0 is computed.
@table(2 - same(), uCount() + 1, degree() + 2)
def moments(c: Nat, k: Nat, d: Nat) -> Real:
    return moment(2 - 2 * c, k, d)

@table(2 - same(), 2, uCount() + 1, degree() + 1)
def tay(c: Nat, e: Nat, k: Nat, d: Nat) -> Real:
    return uNode(k) ** d / factorial(d) * (moments(c, k, d + 1) + mass(2 - 2 * c) ** 2 * moments(c, k, d) if e == 0 else moments(c, k, d))

def horner(c: Nat, e: Nat, k: Nat, t: Real, d: Nat, n: Nat) -> Real:
    return tay(c, e, k, d) if n == 0 else tay(c, e, k, d) + t * horner(c, e, k, t, d + 1, n - 1)

def ruleError(i: Nat) -> Real:
    last = sStart() + mesh() * sCount(i)
    return 4 * exp(-(pi ** 2 / mesh())) / (1 - exp(-(pi ** 2 / mesh()))) + mesh() / sqrt(pi) * (exp(sStart() / 2) + 2 * exp(-last / 2 - mass(i) ** 2 * exp(last) / 2)) / (1 - exp(-(mesh() / 2)))

def tableError(i: Nat) -> Real:
    return ruleError(i) + (1 + ruleError(i)) * (8 / 7 * delta()) ** (degree() + 1)

assert 0 < mesh() and 0 < fine() and 0 < delta() and delta() <= 1 / 2
assert all(0 <= ruleError(i) for i in range(3))

# ---- Part 3. The trial function psi, and an auxiliary function close to W psi for each of the nine terms W. ----
def size() -> Nat: ...
def width(j: Nat, l: Nat) -> Real: ...
def psiPart(j: Nat, h: Nat) -> Real: ...
def auxPart(j: Nat, w: Nat, i: Nat, h: Nat) -> Real: ...
def mirror(k: Nat, j: Nat) -> Nat: ...
def logWidth(j: Nat, l: Nat) -> Nat: ...
def logPlus(d: Nat) -> Nat: ...
def logLast() -> Nat: ...
def energyPart(h: Nat) -> Real: ...
def drop(e: Nat, i: Nat, j: Nat) -> Nat: ...
def claimPart(c: Nat, e: Nat, w: Nat, j: Nat, h: Nat) -> Real: ...
def worth(w: Nat) -> Real: ...

# The auxiliary functions add up to eMid * psi, and the proof multiplies them by stretch.
eMid = energyPart(0) + energyPart(1)
stretch = eLow / eMid

# mirror(k, .) exchanges the two particles other than k.
def valid(k: Nat) -> Nat:
    return 1 if k == 2 or k == 1 and same() == 1 else 0

assert same() != 1 or 0 == 0
assert all(valid(k) == 0 or mirror(k, j) < size() and mirror(k, mirror(k, j)) == j
           and all(psiPart(mirror(k, j), h) == psiPart(j, h) for h in range(2))
           and all(width(mirror(k, j), l) == width(j, 2 * (k + l) % 3)
                   and all(auxPart(mirror(k, j), w, l, h) == auxPart(j, w, 2 * (k + l) % 3, h) for w in range(3) for h in range(2))
                   for l in range(3))
           for k in range(3) for j in range(size()))

@table(size())
def psi(j: Nat) -> Real:
    return psiPart(j, 0) + psiPart(j, 1)

def raw(w: Nat, i: Nat, j: Nat) -> Real:
    return auxPart(j, w, i, 0) + auxPart(j, w, i, 1)

def defect(j: Nat) -> Real:
    return eMid * psi(j) - sum(strength(w) * raw(w, i, j) for w in range(3) for i in range(3))

def aux(w: Nat, i: Nat, j: Nat) -> Real:
    return raw(w, i, j) + (defect(j) / 3 if w == 0 else real(0))

@table(size())
def widthD(j: Nat) -> Real:
    return det3(width(j, 0), width(j, 1), width(j, 2))

# For the kinetic terms, these are the exponents and coefficients of the Fourier transform.
@table(3, size(), 3)
def wid(w: Nat, j: Nat, l: Nat) -> Real:
    return width(j, l) / (4 * widthD(j)) if w == 0 else width(j, l)

@table(2, 3, 3, size())
def coef(e: Nat, w: Nat, i: Nat, j: Nat) -> Real:
    return (psi(j) if e == 0 else aux(w, i, j)) / (8 * widthD(j) * sqrt(widthD(j)) if w == 0 else real(1))

assert 0 < eMid and all(0 < width(j, l) and j < mirror(2, j) + 6 for j in range(size()) for l in range(3))

# This integer arithmetic only suggests a node of the table. rowSlack checks that it is near enough.
def logSum(a: Nat, b: Nat) -> Nat:
    return max(a, b) + logPlus(min(max(a, b) - min(a, b), logLast()))

def hint(i: Nat, j: Nat, l: Nat) -> Nat:
    a = logSum(logWidth(j, (i + 1) % 3), logWidth(l, (i + 1) % 3))
    b = logSum(logWidth(j, (i + 2) % 3), logWidth(l, (i + 2) % 3))
    return min((logSum(logSum(logWidth(j, i), logWidth(l, i)), a + b - logSum(a, b)) + 16) // 32, uCount())

@table(2, 3, size())
def widB(w: Nat, i: Nat, j: Nat) -> Real:
    return wid(w, j, (i + 1) % 3) + wid(w, j, (i + 2) % 3)

@table(size())
def quarter(j: Nat) -> Real:
    return 1 / (4 * widthD(j))

def power32(x: Real) -> Real:
    return x * sqrt(x)

def scale(w: Nat) -> Real:
    return (real(4) if w == 0 else real(2)) * pi * sqrt(pi) ** 3

# Each sum over pairs uses the symmetry of the matrix, and the exchange that fixes particle i if there is one.
def twin(i: Nat, j: Nat) -> Nat:
    return mirror(2, j) if i == 2 else j

def count(a: Nat, b: Nat) -> Nat:
    return 2 if a < b else 1 if a == b else 0

@table(3, size())
def order(i: Nat, j: Nat) -> Nat:
    return min(j, twin(i, j))

def claim(e: Nat, w: Nat, i: Nat, j: Nat) -> Real:
    return claimPart(1 - i // 2, e, w, j, 0) + (claimPart(1 - i // 2, e, w, j, 1) + claimPart(1 - i // 2, e, w, j, 2))

one = real(1)

# Row j of all six quadratic forms of particle i is computed at once, and compared with the values that the data claims.
def rowSlack(i: Nat, j: Nat) -> Real:
    n = min(size(), j + 6)
    @table(n)
    def b(l: Nat) -> Real:
        return widB(1, i, j) + widB(1, i, l)
    @table(n)
    def d(l: Nat) -> Real:
        return (width(j, i) + width(l, i)) * b(l) + (width(j, (i + 1) % 3) + width(l, (i + 1) % 3)) * (width(j, (i + 2) % 3) + width(l, (i + 2) % 3))
    @table(n)
    def inverse(l: Nat) -> Real:
        return one / (sqrt(b(l)) * d(l))
    @table(n)
    def linear(l: Nat) -> Real:
        return inverse(l) * b(l) / d(l)
    @table(n)
    def k(l: Nat) -> Nat:
        return hint(i, j, l)
    @table(n)
    def t(l: Nat) -> Real:
        return one - d(l) * quarter(j) * quarter(l) / (widB(0, i, j) + widB(0, i, l)) * uInverse(k(l))
    @table(n)
    def p(l: Nat) -> Real:
        return power32(widB(0, i, j) + widB(0, i, l))
    def element(e: Nat, w: Nat, l: Nat) -> Real:
        return (coef(e, w, i, l) * horner(1 - i // 2, e, k(l), t(l), 0, degree() - (drop(e, i, j) + drop(e, i, l))) / p(l) if w == 0
                else coef(e, w, i, l) * inverse(l) if w + e == 2 else coef(e, w, i, l) * linear(l))
    def row(e: Nat, w: Nat) -> Real:
        return sum(element(e, w, l) if order(i, l) < order(i, j) else element(e, w, l) / 2 if order(i, l) == order(i, j) else real(0) for l in range(n))
    misses = sum(0 if abs(t(l)) < delta() else 1 for l in range(n))
    return misses + sum(worth(w) * abs(2 * scale(w) * count(j, twin(i, j)) * coef(e, w, i, j) * row(e, w) - claim(e, w, i, j)) for e in range(2) for w in range(3))

@table(2 - same(), size())
def rowSlacks(c: Nat, j: Nat) -> Real:
    return real(0) if count(j, twin(2 - 2 * c, j)) == 0 else rowSlack(2 - 2 * c, j)

def slack(i: Nat) -> Real:
    return sum(rowSlacks(1 - i // 2, j) for j in range(size()))

def form(e: Nat, w: Nat, i: Nat) -> Real:
    return sum(real(0) if count(j, twin(i, j)) == 0 else claim(e, w, i, j) for j in range(size()))

def errorElement(e: Nat, i: Nat, j: Nat) -> Real:
    b = (wid(0, j, (i + 1) % 3) + wid(0, j, (i + 2) % 3)) / 8
    s = sqrt(det3(wid(0, j, 0), wid(0, j, 1), wid(0, j, 2)) / 64 / b)
    return 4 * pi * sqrt(pi / b) ** 3 * (sqrt(pi) * (3 / 8 / s ** 5 + (1 + mass(i) ** 2) / 4 / s ** 3 if e == 0 else 1 / 2 / s + 1 / 4 / s ** 3))

def formError(e: Nat, w: Nat, i: Nat) -> Real:
    return (tableError(i) / 16 * size() * sum((coef(e, 0, i, j) / (8 / 7 * delta()) ** drop(e, i, j)) ** 2 * errorElement(e, i, j) for j in range(size()))
            if w == 0 else real(0)) + slack(i) / worth(w)

assert all(0 < worth(w) for w in range(3)) and show(slack(2)) < 1 and (same() == 1 or show(slack(0)) < 1)

@table(2, 3)
def third(e: Nat, w: Nat) -> Real:
    return form(e, w, 2)

@table(2, 3)
def first(e: Nat, w: Nat) -> Real:
    return third(e, w) if same() == 1 else form(e, w, 0)

# mean(0, w, i) is <psi|W|psi> and mean(1, w, i) is <aux|1/W|aux>, up to meanError.
def mean(e: Nat, w: Nat, i: Nat) -> Real:
    return third(e, w) if i == 2 else first(e, w)

@table(2, 3, 3)
def meanError(e: Nat, w: Nat, i: Nat) -> Real:
    return formError(e, w, 2 if i == 2 or same() == 1 else 0)

def overlapOf(a: Real, b: Real, c: Real, f: Real) -> Real:
    return f / power32(a * (b + c) + b * c)

def overlapRow(j: Nat) -> Real:
    return pi ** 3 * sum(overlapOf(width(j, 0) + width(l, 0), width(j, 1) + width(l, 1), width(j, 2) + width(l, 2), psi(l)) for l in range(size()))

def leader(j: Nat) -> Nat:
    return min(order(2, j), min(order(2, mirror(1, j)), order(2, mirror(1, mirror(2, j))))) if same() == 1 else order(2, j)

@table(size())
def leaderRow(j: Nat) -> Real:
    return overlapRow(j) if leader(j) == j else real(0)

@table(size())
def overlap(j: Nat) -> Real:
    return leaderRow(leader(j)) if leader(leader(j)) == leader(j) else overlapRow(j)

normSq = sum(psi(j) * overlap(j) for j in range(size()))

def cross(w: Nat, i: Nat) -> Real:
    return sum(aux(w, i, j) * overlap(j) for j in range(size()))

def residual(w: Nat, i: Nat) -> Real:
    return mean(0, w, i) + meanError(0, w, i) - 2 * stretch * cross(w, i) + stretch ** 2 * (mean(1, w, i) + meanError(1, w, i))

def above(s: Real, w: Nat, i: Nat) -> Real:
    return s * mean(0, w, i) + abs(s) * meanError(0, w, i)

# If gain is 0, part 1 holds without the hyperplane and is the lower bound by itself. This is only a fallback.
assert gain() == 0 or show(eLow * normSq + sum(above(-strength(w), w, i) + abs(strength(w)) / kappa(w) * residual(w, i) for w in range(3) for i in range(3))) <= 0
assert gain() == 0 or sum(above(strength(w) - kappa(w) * abs(strength(w)), w, i) for w in range(3) for i in range(3)) < eLow * normSq
assert show(sum(above(strength(w), w, i) for w in range(3) for i in range(3)) - eUp * normSq) < 0
```

The certificate's arrays, by value or by size: kappa = [0.05182385378501286, 0.034384707809231634, 0.27218043842624506]; cut = [4.391693671694158, 4.391693671694158, 4.391693671694158]; share = [0.5, 0.5, 0.5]; jumps = 7; rho: 3 × 7; rate: 3 × 7; rest = [0.1887703163538089, 0.1887703163538089, 0.1887703163538089]; ref = [0.08571669468398661, 0.08571669468398661, 0.08571669468398661]; gain = 0.003867254847535035; touch: 3 × 7 × 3; terms = 123; phiC: 123; phiA: 123 × 3; cells = 115; radius: 3 × 116; level: 3 × 116; pSteps = 45985; same = 1; mesh = 0.09375; sStart = -208.0; sCount = [2311, 2311, 2311]; uStart = -80.0; uCount = 90514; fine = 96; delta = 0.00057220458984375; degree = 13; size = 64890; width: 64890 × 3; psiPart: 64890 × 2; auxPart: 64890 × 3 × 3 × 2; mirror: 3 × 64890; logWidth: 64890 × 3; logLast = 386121; energyPart = [2.006600493036045, -1.5196713876428835e-16]; drop: 2 × 3 × 64890; logPlus: 386122; claimPart: 1 × 2 × 3 × 64890 × 3; worth = [19.296133478386622, 2.472029149457514, 0.9185120041892532].

The calls to `show` printed:

```text
[1.711872443307633277683311e-34 +/- 3.77e-34]
[-2.741551989429858740753872e-31 +/- 1.11e-32]
[-1.632079043722634846212698e-31 +/- 4.56e-34]
```

## Proof

Comments that start with `-->` or `/->` are Lean's own output: what is new in the first goal and its hypotheses before the next tactic, apart from very long entries. In them, … is a subterm that hasn't changed since that goal or hypothesis was last shown.

```lean
noncomputable section
namespace Q
open MeasureTheory Real Set Filter Topology
open scoped RealInnerProductSpace

/-! Plancherel's theorem, and the momentum density of a function. -/
section
open FourierTransform

abbrev X := Space × Space

def L12 {E : Type} [MeasureSpace E] (f : E → ℝ) : Prop := Integrable f ∧ MemLp f 2

def FT {E : Type} [MeasureSpace E] (B : E → E → ℝ) (f : E → ℝ) (p : E) : ℂ :=
  ∫ x, Complex.exp (-Complex.I * (B p x : ℝ)) * f x

def Planch {E : Type} [MeasureSpace E] (B : E → E → ℝ) (c : ℝ) : Prop :=
  ∀ f g : E → ℝ, L12 f → L12 g → Integrable (fun p => ⟪FT B f p, FT B g p⟫) ∧
    ∫ p, ⟪FT B f p, FT B g p⟫ = c * ∫ x, f x * g x

variable {V : Type} [NormedAddCommGroup V] [InnerProductSpace ℝ V] [FiniteDimensional ℝ V]
  [MeasurableSpace V] [BorelSpace V]

lemma fourier_ae (f : V → ℂ) (h1 : Integrable f) (h2 : MemLp f 2) :
    ((𝓕 (h2.toLp f) : Lp ℂ 2 (volume : Measure V)) : V → ℂ) =ᵐ[volume] 𝓕 f := …  -- left out, as it's proved elsewhere

lemma planch_inner : Planch (fun p x : V => ⟪p, x⟫) ((2 * π) ^ Module.finrank ℝ V) := by
  intro f g hf hg
  --> f g : V → ℝ;  hf : L12 f;  hg : L12 g
  --> ⊢ Integrable (fun p => ⟪FT (fun p x => ⟪p, x⟫) f p, FT (fun p x => ⟪p, x⟫) g p⟫) volume ∧ ∫ (p : V), ⟪FT (fun p x => ⟪p, x⟫) f p, FT (fun p x => ⟪p, x⟫) g p⟫ = (2 * π) ^ Module.finrank ℝ V * ∫ (x : V), f x * g x
  have e : ∀ (f : V → ℝ) p, FT (fun p x : V => ⟪p, x⟫) f p = 𝓕 (fun x => (f x : ℂ)) ((2 * π)⁻¹ • p) := by
    intro f p
    --> hf : L12 f✝;  p : V
    rw [Real.fourier_eq', FT]
    --> ⊢ ∫ (x : V), Complex.exp (-Complex.I * ↑⟪p, x⟫) * ↑(f x) = ∫ (v : V), Complex.exp (↑(-2 * π * ⟪v, (2 * π)⁻¹ • p⟫) * Complex.I) • ↑(f v)
    congr 1; ext x
    --> x : V  ⊢ … = Complex.exp (↑(-2 * π * ⟪x, (2 * π)⁻¹ • p⟫) * Complex.I) • ↑(f x)
    rw [smul_eq_mul, real_inner_smul_right, real_inner_comm]
    --> ⊢ Complex.exp (-Complex.I * ↑⟪x, p⟫) * ↑(f x) = Complex.exp (↑(-2 * π * ((2 * π)⁻¹ * ⟪x, p⟫)) * Complex.I) * ↑(f x)
    congr 2
    --> ⊢ -Complex.I * ↑⟪x, p⟫ = ↑(-2 * π * ((2 * π)⁻¹ * ⟪x, p⟫)) * Complex.I
    push_cast; /-> ⊢ -Complex.I * ↑⟪x, p⟫ = -2 * ↑π * ((2 * ↑π)⁻¹ * ↑⟪x, p⟫) * Complex.I -/ field_simp
  have f2 : MemLp (fun x => (f x : ℂ)) 2 := hf.2.ofReal
  have g2 : MemLp (fun x => (g x : ℂ)) 2 := hg.2.ofReal
  have a : (fun p => RCLike.re (inner ℂ ((𝓕 f2.toLp : Lp ℂ 2 (volume : Measure V)) p) ((𝓕 g2.toLp : Lp ℂ 2 (volume : Measure V)) p))) =ᵐ[volume]
      fun p => ⟪𝓕 (fun x => (f x : ℂ)) p, 𝓕 (fun x => (g x : ℂ)) p⟫ := by
    filter_upwards [fourier_ae _ hf.1.ofReal f2, fourier_ae _ hg.1.ofReal g2] with p h1 h2
    --> p : V;  h1 : ↑↑(𝓕 (MemLp.toLp (fun x => ↑(f x)) f2)) p = 𝓕 (fun x => ↑(f x)) p
    --> h2 : ↑↑(𝓕 (MemLp.toLp (fun x => ↑(g x)) g2)) p = 𝓕 (fun x => ↑(g x)) p
    --> ⊢ RCLike.re (inner ℂ (↑↑(𝓕 (MemLp.toLp (fun x => ↑(f x)) f2)) p) (↑↑(𝓕 (MemLp.toLp (fun x => ↑(g x)) g2)) p)) = ⟪𝓕 (fun x => ↑(f x)) p, 𝓕 (fun x => ↑(g x)) p⟫
    erw [h1, h2]; /-> ⊢ RCLike.re (inner ℂ (𝓕 (fun x => ↑(f x)) p) (𝓕 (fun x => ↑(g x)) p)) = … -/ rfl
  have i1 := ((L2.integrable_inner (𝕜 := ℂ) (𝓕 f2.toLp : Lp ℂ 2 (volume : Measure V)) (𝓕 g2.toLp)).re).congr a
  --> i1 : Integrable (fun p => ⟪𝓕 (fun x => ↑(f x)) p, 𝓕 (fun x => ↑(g x)) p⟫) volume
  simp only [e]
  --> ⊢ Integrable (fun p => ⟪𝓕 (fun x => ↑(f x)) ((2 * π)⁻¹ • p), 𝓕 (fun x => ↑(g x)) ((2 * π)⁻¹ • p)⟫) volume ∧ ∫ (p : V), ⟪𝓕 (fun x => ↑(f x)) ((2 * π)⁻¹ • p), 𝓕 (fun x => ↑(g x)) ((2 * π)⁻¹ • p)⟫ = …
  refine ⟨i1.comp_smul (R := (2 * π)⁻¹) (by positivity), ?_⟩
  --> ⊢ ∫ (p : V), ⟪𝓕 (fun x => ↑(f x)) ((2 * π)⁻¹ • p), 𝓕 (fun x => ↑(g x)) ((2 * π)⁻¹ • p)⟫ = (2 * π) ^ Module.finrank ℝ V * ∫ (x : V), f x * g x
  rw [Measure.integral_comp_inv_smul_of_nonneg volume
    (fun p => ⟪𝓕 (fun x => (f x : ℂ)) p, 𝓕 (fun x => (g x : ℂ)) p⟫) (by positivity), smul_eq_mul,
    ← integral_congr_ae a, integral_re (L2.integrable_inner _ _), ← L2.inner_def, Lp.inner_fourier_eq,
    L2.inner_def, ← integral_re (L2.integrable_inner _ _)]
  --> ⊢ (2 * π) ^ Module.finrank ℝ V * ∫ (x : V), RCLike.re (inner ℂ (↑↑(MemLp.toLp (fun x => ↑(f x)) f2) x) (↑↑(MemLp.toLp (fun x => ↑(g x)) g2) x)) = …
  congr 1
  --> ⊢ … = ∫ (x : V), f x * g x
  refine integral_congr_ae ?_
  --> ⊢ (fun x => …) =ᵐ[volume] fun x => f x * g x
  filter_upwards [f2.coeFn_toLp, g2.coeFn_toLp] with x h1 h2
  --> x : V;  h1 : ↑↑(MemLp.toLp (fun x => ↑(f x)) f2) x = ↑(f x)
  --> h2 : ↑↑(MemLp.toLp (fun x => ↑(g x)) g2) x = ↑(g x)  ⊢ … = f x * g x
  simp [h1, h2, mul_comm]
end

lemma Planch.map {E F : Type} [MeasureSpace E] [MeasureSpace F] {B : E → E → ℝ} {B' : F → F → ℝ} {c : ℝ}
    (h : Planch B c) (e e' : E ≃ᵐ F) (he : MeasurePreserving e) (he' : MeasurePreserving e')
    (hB : ∀ p x, B' (e' p) (e x) = B p x) : Planch B' c := by
  intro f g hf hg
  --> f g : F → ℝ;  hf : L12 f;  hg : L12 g
  --> ⊢ Integrable (fun p => ⟪FT B' f p, FT B' g p⟫) volume ∧ ∫ (p : F), ⟪FT B' f p, FT B' g p⟫ = c * ∫ (x : F), f x * g x
  have l : ∀ f : F → ℝ, L12 f → L12 (f ∘ e) := fun f hf =>
    ⟨he.integrable_comp_of_integrable hf.1, hf.2.comp_measurePreserving he⟩
  have t : ∀ (f : F → ℝ) p, FT B' f (e' p) = FT B (f ∘ e) p := fun f p => by
    --> hf : L12 f✝;  p : E  ⊢ FT B' f (e' p) = FT B (f ∘ ⇑e) p
    rw [FT, ← he.integral_comp']; simp only [hB]; /-> ⊢ ∫ (x : E), Complex.exp (-Complex.I * ↑(B p x)) * ↑(f (e x)) = FT B (f ∘ ⇑e) p -/ rfl
  rw [← he'.integrable_comp_emb e'.measurableEmbedding, ← he'.integral_comp', ← he.integral_comp']
  --> ⊢ Integrable ((fun p => ⟪FT B' f p, FT B' g p⟫) ∘ ⇑e') volume ∧ ∫ (x : E), ⟪FT B' f (e' x), FT B' g (e' x)⟫ = c * ∫ (x : E), f (e x) * g (e x)
  simpa only [Function.comp_def, t] using h _ _ (l f hf) (l g hg)

/-- With this pairing, the three momenta are the same linear maps as the three separations. -/
def om (p x : X) : ℝ := ⟪p.2, x.1⟫ - ⟪p.1, x.2⟫

def dot9 (p x : Fin 3 → Space) : ℝ := ∑ i, ⟪p i, x i⟫

lemma planch6 : Planch om ((2 * π) ^ 6) := by
  have h := planch_inner (V := WithLp 2 (Space × Space))
  --> h : Planch (fun p x => ⟪p, x⟫) ((2 * π) ^ Module.finrank ℝ (WithLp 2 (Space × Space)))
  rw [(WithLp.linearEquiv 2 ℝ (Space × Space)).finrank_eq] at h
  --> h : Planch (fun p x => ⟪p, x⟫) ((2 * π) ^ Module.finrank ℝ (Space × Space))
  simp only [Module.finrank_prod, finrank_euclideanSpace_fin] at h
  --> h : Planch (fun p x => ⟪p, x⟫) ((2 * π) ^ (3 + 3))
  have m := WithLp.volume_preserving_symm_measurableEquiv_toLp_prod Space Space
  --> m : MeasurePreserving (⇑(MeasurableEquiv.toLp 2 (Space × Space)).symm) volume volume
  refine h.map _ ((MeasurableEquiv.toLp 2 X).symm.trans (MeasurableEquiv.prodComm.trans
    ((MeasurableEquiv.neg Space).prodCongr (MeasurableEquiv.refl Space)))) m ?_ fun p x => ?_
  --> ⊢ MeasurePreserving (⇑((MeasurableEquiv.toLp 2 X).symm.trans (MeasurableEquiv.prodComm.trans ((MeasurableEquiv.neg Space).prodCongr (MeasurableEquiv.refl Space))))) volume volume
  · exact (((Measure.measurePreserving_neg (volume : Measure Space)).prod
      (MeasurePreserving.id (volume : Measure Space))).comp Measure.measurePreserving_swap).comp m
  --> p x : WithLp 2 (Space × Space)
  --> ⊢ om (((MeasurableEquiv.toLp 2 X).symm.trans (MeasurableEquiv.prodComm.trans ((MeasurableEquiv.neg Space).prodCongr (MeasurableEquiv.refl Space)))) p) ((MeasurableEquiv.toLp 2 (Space × Space)).symm x) = ⟪p, x⟫
  · show ⟪p.fst, x.fst⟫ - ⟪-p.snd, x.snd⟫ = _
    --> ⊢ ⟪p.fst, x.fst⟫ - ⟪-p.snd, x.snd⟫ = ⟪p, x⟫
    simp

def tri : Space × X ≃ᵐ (Fin 3 → Space) :=
  ((MeasurableEquiv.refl Space).prodCongr MeasurableEquiv.finTwoArrow.symm).trans
    (MeasurableEquiv.piFinSuccAbove (fun _ : Fin 3 => Space) 2).symm

lemma tri_apply (x : Space × X) : tri x = ![x.2.1, x.2.2, x.1] := by
  funext i; /-> i : Fin 3  ⊢ tri x i = ![x.2.1, x.2.2, x.1] i -/ fin_cases i <;> rfl

lemma tri_mp : MeasurePreserving tri :=
  (volume_preserving_piFinSuccAbove (fun _ : Fin 3 => Space) 2).symm.comp
    ((MeasurePreserving.id (volume : Measure Space)).prod (volume_preserving_finTwoArrow Space).symm)

lemma planch9 : Planch dot9 ((2 * π) ^ 9) := by
  have h := planch_inner (V := WithLp 2 (Space × WithLp 2 X))
  --> h : Planch (fun p x => ⟪p, x⟫) ((2 * π) ^ Module.finrank ℝ (WithLp 2 (Space × WithLp 2 X)))
  rw [(WithLp.linearEquiv 2 ℝ (Space × WithLp 2 X)).finrank_eq, Module.finrank_prod,
    (WithLp.linearEquiv 2 ℝ X).finrank_eq] at h
  --> h : Planch (fun p x => ⟪p, x⟫) ((2 * π) ^ (Module.finrank ℝ Space + Module.finrank ℝ X))
  simp only [Module.finrank_prod, finrank_euclideanSpace_fin] at h
  --> h : Planch (fun p x => ⟪p, x⟫) ((2 * π) ^ (3 + (3 + 3)))
  let e := (MeasurableEquiv.toLp 2 (Space × WithLp 2 X)).symm.trans
    (((MeasurableEquiv.refl Space).prodCongr (MeasurableEquiv.toLp 2 X).symm).trans tri)
  have m : MeasurePreserving e := (tri_mp.comp ((MeasurePreserving.id (volume : Measure Space)).prod
    (WithLp.volume_preserving_symm_measurableEquiv_toLp_prod Space Space))).comp
    (WithLp.volume_preserving_symm_measurableEquiv_toLp_prod Space (WithLp 2 X))
  refine h.map e e m m fun p x => ?_
  --> p x : WithLp 2 (Space × WithLp 2 X)  ⊢ dot9 (e p) (e x) = ⟪p, x⟫
  simp [e, dot9, tri_apply, Fin.sum_univ_three, MeasurableEquiv.prodCongr]
  --> ⊢ ⟪p.snd.fst, x.snd.fst⟫ + ⟪p.snd.snd, x.snd.snd⟫ + ⟪p.fst, x.fst⟫ = ⟪p.fst, x.fst⟫ + (⟪p.snd.fst, x.snd.fst⟫ + ⟪p.snd.snd, x.snd.snd⟫)
  ring

instance : (volume : Measure X).IsAddHaarMeasure := Measure.prod.instIsAddHaarMeasure _ _

/-- `D` is the mean squared change under a shift, for a function of momentum density `ρ`. -/
structure Spec {E : Type} [MeasureSpace E] (ρ : E → ℝ) (P : E → Space) (D : Space → ℝ) : Prop where
  int : Integrable ρ
  nn : ∀ p, 0 ≤ ρ p
  meas : Measurable P
  eq : ∀ h, D h = ∫ p, (1 - cos ⟪P p, h⟫) * ρ p

section
variable {E : Type} [NormedAddCommGroup E] [MeasureSpace E] [BorelSpace E]
  [(volume : Measure E).IsAddRightInvariant] {f g : E → ℝ} {B : E → E → ℝ}

def Dif (f : E → ℝ) (v : E) : ℝ := (∫ x, (f x - f (x + v)) ^ 2) / 2

lemma Dif_nn (f : E → ℝ) (v : E) : 0 ≤ Dif f v := by unfold Dif; /-> ⊢ 0 ≤ (∫ (x : E), (f x - f (x + v)) ^ 2) / 2 -/ positivity

lemma L12.shift (h : L12 f) (v : E) : L12 fun x => f (x + v) :=
  ⟨h.1.comp_add_right v, h.2.comp_measurePreserving (measurePreserving_add_right _ v)⟩

lemma L12.sub (h : L12 f) (k : L12 g) : L12 fun x => f x - g x := ⟨h.1.sub k.1, h.2.sub k.2⟩
lemma L12.sq (h : L12 f) : Integrable fun x => f x ^ 2 := h.2.integrable_sq
lemma L12.mul (h : L12 f) (k : L12 g) : Integrable fun x => f x * g x := h.2.integrable_mul k.2
lemma L12.dif (h : L12 f) (v : E) : Integrable fun x => (f x - f (x + v)) ^ 2 := (h.sub (h.shift v)).sq

lemma Dif_eq (h : L12 f) (v : E) : Dif f v = (∫ x, f x ^ 2) - ∫ x, f x * f (x + v) := by
  have : ∀ x, (f x - f (x + v)) ^ 2 = f x ^ 2 + f (x + v) ^ 2 - 2 * (f x * f (x + v)) := fun x => by ring
  simp only [Dif, this]
  --> ⊢ (∫ (x : E), f x ^ 2 + f (x + v) ^ 2 - 2 * (f x * f (x + v))) / 2 = …
  rw [integral_sub (h.sq.fun_add (h.shift v).sq) ((h.mul (h.shift v)).const_mul 2),
    integral_add h.sq (h.shift v).sq, integral_const_mul, integral_add_right_eq_self (fun x => f x ^ 2)]
  --> ⊢ (((∫ (a : E), f a ^ 2) + ∫ (x : E), f x ^ 2) - 2 * ∫ (a : E), f a * f (a + v)) / 2 = …
  ring

lemma FT_int {b : E → ℝ} (hb : Continuous b) (h : Integrable f) :
    Integrable fun x => Complex.exp (-Complex.I * (b x : ℝ)) * f x :=
  h.ofReal.bdd_mul (c := 1) (Continuous.aestronglyMeasurable (by fun_prop))
    (ae_of_all _ fun x => by simp [Complex.norm_exp])

lemma Planch.sq {c : ℝ} (H : Planch B c) (hc : 0 < c) (h : L12 f) :
    Integrable (fun p => ‖FT B f p‖ ^ 2 / c) ∧ ∫ p, ‖FT B f p‖ ^ 2 / c = ∫ x, f x ^ 2 := by
  have := H f f h h
  --> this : Integrable (fun p => ⟪FT B f p, FT B f p⟫) volume ∧ ∫ (p : E), ⟪FT B f p, FT B f p⟫ = c * ∫ (x : E), f x * f x
  simp only [real_inner_self_eq_norm_sq, ← pow_two] at this
  --> this : Integrable (fun p => ‖FT B f p‖ ^ 2) volume ∧ ∫ (p : E), ‖FT B f p‖ ^ 2 = c * ∫ (x : E), f x ^ 2
  exact ⟨this.1.div_const c, by rw [integral_div, this.2]; /-> ⊢ (c * ∫ (x : E), f x ^ 2) / c = ∫ (x : E), f x ^ 2 -/ field_simp⟩

lemma Planch.spec {c : ℝ} (H : Planch B c) (hc : 0 < c) (h : L12 f) (hB : ∀ p, Continuous (B p))
    {P : E → Space} (hP : Measurable P) (d : Space → E) (hd : ∀ p x h, B p (x + d h) = B p x + ⟪P p, h⟫) :
    Spec (fun p => ‖FT B f p‖ ^ 2 / c) P fun h => Dif f (d h) := by
  refine ⟨(H.sq hc h).1, fun p => by positivity, hP, fun v => ?_⟩
  --> v : Space  ⊢ Dif f (d v) = ∫ (p : E), (1 - cos ⟪P p, v⟫) * (‖FT B f p‖ ^ 2 / c)
  rw [Dif, ← (H.sq hc (h.sub (h.shift (d v)))).2, ← integral_div]
  --> ⊢ ∫ (a : E), ‖FT B (fun x => f x - f (x + d v)) a‖ ^ 2 / c / 2 = …
  congr 1; ext p
  --> p : E
  --> ⊢ ‖FT B (fun x => f x - f (x + d v)) p‖ ^ 2 / c / 2 = (1 - cos ⟪P p, v⟫) * (‖FT B f p‖ ^ 2 / c)
  have : FT B (fun x => f x - f (x + d v)) p = (1 - Complex.exp ((⟪P p, v⟫ : ℝ) * Complex.I)) * FT B f p := by
    simp only [FT, Complex.ofReal_sub, mul_sub]
    --> ⊢ ∫ (x : E), Complex.exp (-Complex.I * ↑(B p x)) * ↑(f x) - Complex.exp (-Complex.I * ↑(B p x)) * ↑(f (x + d v)) = … * ∫ (x : E), Complex.exp (-Complex.I * ↑(B p x)) * ↑(f x)
    rw [integral_sub (FT_int (hB p) h.1) (FT_int (hB p) (h.shift _).1), sub_mul, one_mul]
    --> ⊢ (∫ (a : E), Complex.exp (-Complex.I * ↑(B p a)) * ↑(f a)) - ∫ (a : E), Complex.exp (-Complex.I * ↑(B p a)) * ↑(f (a + d v)) = (∫ (x : E), …) - Complex.exp (↑⟪P p, v⟫ * Complex.I) * …
    congr 1
    --> ⊢ ∫ (a : E), Complex.exp (-Complex.I * ↑(B p a)) * ↑(f (a + d v)) = Complex.exp (↑⟪P p, v⟫ * Complex.I) * ∫ (x : E), Complex.exp (-Complex.I * ↑(B p x)) * ↑(f x)
    rw [← integral_const_mul]
    --> ⊢ … = ∫ (a : E), Complex.exp (↑⟪P p, v⟫ * Complex.I) * (Complex.exp (-Complex.I * ↑(B p a)) * ↑(f a))
    symm
    --> ⊢ … = ∫ (a : E), Complex.exp (-Complex.I * ↑(B p a)) * ↑(f (a + d v))
    rw [← integral_add_right_eq_self _ (d v)]
    --> ⊢ ∫ (x : E), Complex.exp (↑⟪P p, v⟫ * Complex.I) * (Complex.exp (-Complex.I * ↑(B p (x + d v))) * ↑(f (x + d v))) = …
    congr 1; ext x
    --> x : E  ⊢ … = Complex.exp (-Complex.I * ↑(B p x)) * ↑(f (x + d v))
    rw [hd, ← mul_assoc, ← Complex.exp_add]
    --> ⊢ Complex.exp (↑⟪P p, v⟫ * Complex.I + -Complex.I * ↑(B p x + ⟪P p, v⟫)) * ↑(f (x + d v)) = …
    congr 2; push_cast; /-> ⊢ ↑⟪P p, v⟫ * Complex.I + -Complex.I * (↑(B p x) + ↑⟪P p, v⟫) = -Complex.I * ↑(B p x) -/ ring
  rw [this, norm_mul, mul_pow, Complex.sq_norm (1 - _), Complex.normSq_apply]
  --> ⊢ ((1 - Complex.exp (↑⟪P p, v⟫ * Complex.I)).re * (1 - Complex.exp (↑⟪P p, v⟫ * Complex.I)).re + (1 - Complex.exp (↑⟪P p, v⟫ * Complex.I)).im * (1 - Complex.exp (↑⟪P p, v⟫ * Complex.I)).im) * ‖FT B f p‖ ^ 2 / c / 2 = …
  simp only [Complex.sub_re, Complex.sub_im, Complex.exp_ofReal_mul_I_re, Complex.exp_ofReal_mul_I_im,
    Complex.one_re, Complex.one_im]
  --> ⊢ ((1 - cos ⟪P p, v⟫) * (1 - cos ⟪P p, v⟫) + (0 - sin ⟪P p, v⟫) * (0 - sin ⟪P p, v⟫)) * ‖FT B f p‖ ^ 2 / c / 2 = …
  linear_combination ‖FT B f p‖ ^ 2 / c / 2 * sin_sq_add_cos_sq ⟪P p, v⟫
end

/-! The kinetic energy as a mixture of Gaussian jumps. -/

def c3 (b : ℝ) : ℝ := √(π / b) ^ 3

lemma c3_pos {b : ℝ} (h : 0 < b) : 0 < c3 b := by unfold c3; positivity

lemma gaussC {b : ℝ} (hb : 0 < b) (c : ℂ) (w : Space) :
    ∫ v : Space, Complex.exp (-b * ‖v‖ ^ 2 + c * (⟪w, v⟫ : ℝ)) = c3 b * Complex.exp (c ^ 2 * ‖w‖ ^ 2 / (4 * b)) := by
  rw [GaussianFourier.integral_cexp_neg_mul_sq_norm_add (by simpa using hb)]
  --> ⊢ (↑π / ↑b) ^ (↑(Module.finrank ℝ Space) / 2) * … = ↑(c3 b) * Complex.exp (c ^ 2 * ↑‖w‖ ^ 2 / (4 * ↑b))
  congr 1
  --> ⊢ (↑π / ↑b) ^ (↑(Module.finrank ℝ Space) / 2) = ↑(c3 b)
  rw [c3, sqrt_eq_rpow, ← rpow_natCast, ← rpow_mul (by positivity), Complex.ofReal_cpow (by positivity)]
  --> ⊢ (↑π / ↑b) ^ (↑(Module.finrank ℝ Space) / 2) = ↑(π / b) ^ ↑(1 / 2 * ↑3)
  norm_num

lemma gaussR {b : ℝ} (hb : 0 < b) (c : ℝ) (w : Space) :
    ∫ v : Space, exp (-b * ‖v‖ ^ 2 + c * ⟪w, v⟫) = c3 b * exp (c ^ 2 * ‖w‖ ^ 2 / (4 * b)) := by
  apply Complex.ofReal_injective
  rw [← integral_complex_ofReal]
  push_cast
  exact gaussC hb c w

lemma gauss0 {b : ℝ} (hb : 0 < b) : ∫ v : Space, exp (-b * ‖v‖ ^ 2) = c3 b := by
  simpa using gaussR hb 0 0

lemma gaussI {b : ℝ} (hb : 0 < b) : Integrable fun v : Space => exp (-b * ‖v‖ ^ 2) :=
  .of_integral_ne_zero (by rw [gauss0 hb]; exact (c3_pos hb).ne')

lemma gaussF {b : ℝ} (hb : 0 < b) (w : Space) :
    ∫ v : Space, Complex.exp (-Complex.I * (⟪w, v⟫ : ℝ)) * (exp (-b * ‖v‖ ^ 2) : ℝ) =
      (c3 b * exp (-‖w‖ ^ 2 / (4 * b)) : ℝ) := by
  have := gaussC hb (-Complex.I) w
  --> this : ∫ (v : Space), Complex.exp (-↑b * ↑‖v‖ ^ 2 + -Complex.I * ↑⟪w, v⟫) = ↑(c3 b) * Complex.exp ((-Complex.I) ^ 2 * ↑‖w‖ ^ 2 / (4 * ↑b))
  push_cast
  --> ⊢ ∫ (v : Space), Complex.exp (-Complex.I * ↑⟪w, v⟫) * Complex.exp (-↑b * ↑‖v‖ ^ 2) = ↑(c3 b) * Complex.exp (-↑‖w‖ ^ 2 / (4 * ↑b))
  simp only [← Complex.exp_add, add_comm (-Complex.I * _)]
  --> ⊢ ∫ (v : Space), Complex.exp (-↑b * ↑‖v‖ ^ 2 + -Complex.I * ↑⟪w, v⟫) = …
  rw [this]; /-> ⊢ ↑(c3 b) * Complex.exp ((-Complex.I) ^ 2 * ↑‖w‖ ^ 2 / (4 * ↑b)) = ↑(c3 b) * Complex.exp (-↑‖w‖ ^ 2 / (4 * ↑b)) -/ simp

lemma re_phase (a b : ℝ) : (Complex.exp (-Complex.I * a) * b).re = cos a * b := by
  simp [Complex.exp_re]

def ga (h : Space) : ℝ := exp (-1 * ‖h‖ ^ 2) / c3 1

lemma ga_pos (h : Space) : 0 < ga h := div_pos (exp_pos _) (c3_pos one_pos)
@[fun_prop] lemma ga_cont : Continuous ga := by unfold ga; /-> ⊢ Continuous fun h => rexp (-1 * ‖h‖ ^ 2) / c3 1 -/ fun_prop
lemma ga_int : Integrable ga := (gaussI one_pos).div_const _
lemma ga_one : ∫ h, ga h = 1 := by
  simp only [ga]; /-> ⊢ ∫ (h : Space), rexp (-1 * ‖h‖ ^ 2) / c3 1 = 1 -/ rw [integral_div, gauss0 one_pos, div_self (c3_pos one_pos).ne']
@[simp] lemma ga_neg (h : Space) : ga (-h) = ga h := by simp [ga]

lemma ga_exp {b : ℝ} (hb : 0 ≤ b) (a c : ℝ) (w : Space) :
    ∫ h, ga h * exp (-(a + 2 * c * ⟪w, h⟫ + b * ‖h‖ ^ 2)) =
      √(1 / (1 + b)) ^ 3 * exp (-a + c ^ 2 * ‖w‖ ^ 2 / (1 + b)) := by
  have : ∀ h, ga h * exp (-(a + 2 * c * ⟪w, h⟫ + b * ‖h‖ ^ 2)) =
      exp (-a) / c3 1 * exp (-(1 + b) * ‖h‖ ^ 2 + (-2 * c) * ⟪w, h⟫) := fun h => by
    --> h : Space  ⊢ … = rexp (-a) / c3 1 * rexp (-(1 + b) * ‖h‖ ^ 2 + -2 * c * ⟪w, h⟫)
    simp only [ga, div_mul_eq_mul_div, ← exp_add]; congr 2; /-> ⊢ -1 * ‖h‖ ^ 2 + -(a + 2 * c * ⟪w, h⟫ + b * ‖h‖ ^ 2) = -a + (-(1 + b) * ‖h‖ ^ 2 + -2 * c * ⟪w, h⟫) -/ ring
  simp only [this]
  --> ⊢ ∫ (h : Space), rexp (-a) / c3 1 * rexp (-(1 + b) * ‖h‖ ^ 2 + -2 * c * ⟪w, h⟫) = …
  rw [integral_const_mul, gaussR (by positivity), exp_add,
    show (-2 * c) ^ 2 * ‖w‖ ^ 2 / (4 * (1 + b)) = c ^ 2 * ‖w‖ ^ 2 / (1 + b) by field_simp; /-> ⊢ 2 ^ 2 * c ^ 2 * ‖w‖ ^ 2 = c ^ 2 * ‖w‖ ^ 2 * 4 -/ ring]
  --> ⊢ rexp (-a) / c3 1 * (c3 (1 + b) * rexp (c ^ 2 * ‖w‖ ^ 2 / (1 + b))) = √(1 / (1 + b)) ^ 3 * (rexp (-a) * rexp (c ^ 2 * ‖w‖ ^ 2 / (1 + b)))
  simp only [c3, sqrt_div pi_pos.le, sqrt_div zero_le_one, sqrt_one]
  --> ⊢ rexp (-a) / (√π / 1) ^ 3 * ((√π / √(1 + b)) ^ 3 * rexp (c ^ 2 * ‖w‖ ^ 2 / (1 + b))) = (1 / √(1 + b)) ^ 3 * …
  field_simp

def Qj (t : ℝ) (D : Space → ℝ) : ℝ := ∫ h, ga h * D (t • h)

def hk (t p : ℝ) : ℝ := 1 - exp (-(t ^ 2 * p ^ 2 / 4))

lemma hk_nn (t p : ℝ) : 0 ≤ hk t p := sub_nonneg.2 (exp_le_one_iff.2 (neg_nonpos.2 (by positivity)))
lemma hk_le (t p : ℝ) : hk t p ≤ 1 := sub_le_self _ (exp_pos _).le
lemma hk_le' (t p : ℝ) : hk t p ≤ t ^ 2 * p ^ 2 / 4 := by
  have := add_one_le_exp (-(t ^ 2 * p ^ 2 / 4)); unfold hk; /-> this : -(t ^ 2 * p ^ 2 / 4) + 1 ≤ rexp (-(t ^ 2 * p ^ 2 / 4))  ⊢ 1 - rexp (-(t ^ 2 * p ^ 2 / 4)) ≤ t ^ 2 * p ^ 2 / 4 -/ linarith
lemma hk_mono (t : ℝ) {p q : ℝ} (hp : 0 ≤ p) (h : p ≤ q) : hk t p ≤ hk t q := by unfold hk; /-> ⊢ 1 - rexp (-(t ^ 2 * p ^ 2 / 4)) ≤ 1 - rexp (-(t ^ 2 * q ^ 2 / 4)) -/ gcongr

lemma omc_le (x : ℝ) : ‖1 - cos x‖ ≤ 2 := by
  rw [Real.norm_eq_abs, abs_le]; /-> ⊢ -2 ≤ 1 - cos x ∧ 1 - cos x ≤ 2 -/ constructor <;> linarith [cos_le_one x, neg_one_le_cos x]

lemma Qj_cos (t : ℝ) (p : Space) : ∫ h, ga h * (1 - cos ⟪p, t • h⟫) = hk t ‖p‖ := by
  have i := FT_int (b := fun v : Space => ⟪t • p, v⟫) (by fun_prop) (gaussI one_pos)
  --> i : Integrable (fun x => Complex.exp (-Complex.I * ↑⟪t • p, x⟫) * ↑(rexp (-1 * ‖x‖ ^ 2))) volume
  have h := integral_re i
  --> h : ∫ (x : Space), RCLike.re (Complex.exp (-Complex.I * ↑⟪t • p, x⟫) * ↑(rexp (-1 * ‖x‖ ^ 2))) = RCLike.re (∫ (x : Space), Complex.exp (-Complex.I * ↑⟪t • p, x⟫) * ↑(rexp (-1 * ‖x‖ ^ 2)))
  have i2 := i.re
  --> i2 : Integrable (fun x => RCLike.re (Complex.exp (-Complex.I * ↑⟪t • p, x⟫) * ↑(rexp (-1 * ‖x‖ ^ 2)))) volume
  rw [gaussF one_pos] at h
  --> h : … = RCLike.re ↑(c3 1 * rexp (-‖t • p‖ ^ 2 / (4 * 1)))
  simp only [RCLike.re_to_complex, re_phase, Complex.ofReal_re] at h i2
  --> h : ∫ (x : Space), cos ⟪t • p, x⟫ * rexp (-1 * ‖x‖ ^ 2) = c3 1 * rexp (-‖t • p‖ ^ 2 / (4 * 1))
  --> i2 : Integrable (fun x => cos ⟪t • p, x⟫ * rexp (-1 * ‖x‖ ^ 2)) volume
  have : ∀ h, ga h * (1 - cos ⟪p, t • h⟫) = ga h - cos ⟪t • p, h⟫ * exp (-1 * ‖h‖ ^ 2) / c3 1 := fun h => by
    --> h : Space  ⊢ ga h * (1 - cos ⟪p, t • h⟫) = ga h - cos ⟪t • p, h⟫ * rexp (-1 * ‖h‖ ^ 2) / c3 1
    simp only [ga, real_inner_smul_left, real_inner_smul_right]; /-> ⊢ rexp (-1 * ‖h‖ ^ 2) / c3 1 * (1 - cos (t * ⟪p, h⟫)) = rexp (-1 * ‖h‖ ^ 2) / c3 1 - cos (t * ⟪p, h⟫) * rexp (-1 * ‖h‖ ^ 2) / c3 1 -/ ring
  simp only [this]
  --> ⊢ ∫ (h : Space), ga h - cos ⟪t • p, h⟫ * rexp (-1 * ‖h‖ ^ 2) / c3 1 = hk t ‖p‖
  rw [integral_sub ga_int (i2.div_const _), integral_div, h, ga_one, hk, mul_div_cancel_left₀ _ (c3_pos one_pos).ne']
  --> ⊢ 1 - rexp (-‖t • p‖ ^ 2 / (4 * 1)) = 1 - rexp (-(t ^ 2 * ‖p‖ ^ 2 / 4))
  simp [norm_smul, mul_pow, neg_div]

def Nice (D : Space → ℝ) : Prop := Continuous D ∧ ∃ C, ∀ h, 0 ≤ D h ∧ D h ≤ C ∧ D h ≤ C * ‖h‖ ^ 2

lemma Nice.int {D : Space → ℝ} (h : Nice D) (t : ℝ) : Integrable fun v => ga v * D (t • v) := by
  obtain ⟨hc, C, hC⟩ := h
  --> hc : Continuous D;  C : ℝ;  hC : ∀ (h : Space), 0 ≤ D h ∧ D h ≤ C ∧ D h ≤ C * ‖h‖ ^ 2
  exact ga_int.mul_bdd (c := C) (Continuous.aestronglyMeasurable (by fun_prop))
    (ae_of_all _ fun x => by rw [norm_of_nonneg (hC _).1]; /-> x : Space  ⊢ D (t • x) ≤ C -/ exact (hC _).2.1)

lemma Nice.nn {D : Space → ℝ} (h : Nice D) (v : Space) : 0 ≤ D v := (h.2.choose_spec v).1

lemma Nice.add {D F : Space → ℝ} (h : Nice D) (k : Nice F) : Nice fun v => D v + F v := by
  obtain ⟨hc, C, hC⟩ := h
  --> hc : Continuous D;  C : ℝ;  hC : ∀ (h : Space), 0 ≤ D h ∧ D h ≤ C ∧ D h ≤ C * ‖h‖ ^ 2
  obtain ⟨kc, K, hK⟩ := k
  --> kc : Continuous F;  K : ℝ;  hK : ∀ (h : Space), 0 ≤ F h ∧ F h ≤ K ∧ F h ≤ K * ‖h‖ ^ 2
  refine ⟨hc.add kc, C + K, fun v => ?_⟩
  --> v : Space
  --> ⊢ 0 ≤ (fun v => D v + F v) v ∧ (fun v => D v + F v) v ≤ C + K ∧ (fun v => D v + F v) v ≤ (C + K) * ‖v‖ ^ 2
  obtain ⟨_, _, _⟩ := hC v
  --> left✝¹ : 0 ≤ D v;  left✝ : D v ≤ C;  right✝ : D v ≤ C * ‖v‖ ^ 2
  obtain ⟨_, _, _⟩ := hK v
  --> left✝¹ : 0 ≤ F v;  left✝ : F v ≤ K;  right✝ : F v ≤ K * ‖v‖ ^ 2
  refine ⟨?_, ?_, ?_⟩ <;> linarith

lemma Nice.mul {D : Space → ℝ} (h : Nice D) {c : ℝ} (k : 0 ≤ c) : Nice fun v => c * D v := by
  obtain ⟨hc, C, hC⟩ := h
  --> hc : Continuous D;  C : ℝ;  hC : ∀ (h : Space), 0 ≤ D h ∧ D h ≤ C ∧ D h ≤ C * ‖h‖ ^ 2
  refine ⟨by fun_prop, c * C, fun v => ?_⟩
  --> v : Space
  --> ⊢ 0 ≤ (fun v => c * D v) v ∧ (fun v => c * D v) v ≤ c * C ∧ (fun v => c * D v) v ≤ c * C * ‖v‖ ^ 2
  obtain ⟨_, _, _⟩ := hC v
  --> left✝¹ : 0 ≤ D v;  left✝ : D v ≤ C;  right✝ : D v ≤ C * ‖v‖ ^ 2
  refine ⟨?_, ?_, ?_⟩ <;> nlinarith

def wt (m τ : ℝ) : ℝ := 2 / √π * exp (-(τ⁻¹ ^ 2 * m ^ 2 / 4))

lemma wt_pos (m τ : ℝ) : 0 < wt m τ := by unfold wt; /-> ⊢ 0 < 2 / √π * rexp (-(τ⁻¹ ^ 2 * m ^ 2 / 4)) -/ positivity
lemma wt_le (m τ : ℝ) : wt m τ ≤ 2 / √π :=
  mul_le_of_le_one_right (by positivity) (exp_le_one_iff.2 (neg_nonpos.2 (by positivity)))
@[fun_prop] lemma wt_meas (m : ℝ) : Measurable (wt m) := by unfold wt; /-> ⊢ Measurable fun τ => 2 / √π * rexp (-(τ⁻¹ ^ 2 * m ^ 2 / 4)) -/ fun_prop

lemma Nice.int2 {D : Space → ℝ} (h : Nice D) (m a : ℝ) :
    Integrable (fun z : ℝ × Space => wt m z.1 * (ga z.2 * D (z.1⁻¹ • z.2))) ((volume.restrict (Ioi a)).prod volume) := by
  obtain ⟨hc, C, hC⟩ := h
  --> hc : Continuous D;  C : ℝ;  hC : ∀ (h : Space), 0 ≤ D h ∧ D h ≤ C ∧ D h ≤ C * ‖h‖ ^ 2
  have C0 : 0 ≤ C := (hC 0).1.trans (hC 0).2.1
  refine ((integrable_inv_one_add_sq.integrableOn.mul_prod (gaussI (b := 1 / 2) (by norm_num))).const_mul
    (2 / √π * (2 * C / c3 1))).mono' (Measurable.aestronglyMeasurable (by fun_prop)) (ae_of_all _ fun ⟨τ, v⟩ => ?_)
  --> x✝ : ℝ × Space;  τ : ℝ;  v : Space
  --> ⊢ ‖wt m (τ, v).1 * (ga (τ, v).2 * D ((τ, v).1⁻¹ • (τ, v).2))‖ ≤ 2 / √π * (2 * C / c3 1) * ((1 + (τ, v).1 ^ 2)⁻¹ * rexp (-(1 / 2) * ‖(τ, v).2‖ ^ 2))
  obtain ⟨h0, h1, h2⟩ := hC (τ⁻¹ • v)
  --> h0 : 0 ≤ D (τ⁻¹ • v);  h1 : D (τ⁻¹ • v) ≤ C;  h2 : D (τ⁻¹ • v) ≤ C * ‖τ⁻¹ • v‖ ^ 2
  have := wt_pos m τ
  --> this : 0 < wt m τ
  have := ga_pos v
  --> this : 0 < ga v
  have := c3_pos one_pos
  --> this : 0 < c3 1
  have h3 : D (τ⁻¹ • v) ≤ C * (2 * exp (1 / 2 * ‖v‖ ^ 2)) / (1 + τ ^ 2) := by
    have h4 : D (τ⁻¹ • v) * τ ^ 2 ≤ C * ‖v‖ ^ 2 := by
      rcases eq_or_ne τ 0 with rfl | t
      --> h0 : 0 ≤ D (0⁻¹ • v);  h1 : D (0⁻¹ • v) ≤ C;  h2 : D (0⁻¹ • v) ≤ C * ‖0⁻¹ • v‖ ^ 2;  this : 0 < wt m 0
      --> ⊢ D (0⁻¹ • v) * 0 ^ 2 ≤ C * ‖v‖ ^ 2
      · simp; /-> ⊢ 0 ≤ C * ‖v‖ ^ 2 -/ positivity
      --> t : τ ≠ 0
      · refine (mul_le_mul_of_nonneg_right h2 (sq_nonneg τ)).trans_eq ?_
        --> ⊢ C * ‖τ⁻¹ • v‖ ^ 2 * τ ^ 2 = C * ‖v‖ ^ 2
        simp [norm_smul, mul_pow]; /-> ⊢ C * ((τ ^ 2)⁻¹ * ‖v‖ ^ 2) * τ ^ 2 = C * ‖v‖ ^ 2 -/ field_simp
    rw [le_div_iff₀ (by positivity)]
    --> ⊢ D (τ⁻¹ • v) * (1 + τ ^ 2) ≤ C * (2 * rexp (1 / 2 * ‖v‖ ^ 2))
    nlinarith [add_one_le_exp (1 / 2 * ‖v‖ ^ 2)]
  dsimp only
  --> ⊢ ‖wt m τ * (ga v * D (τ⁻¹ • v))‖ ≤ 2 / √π * (2 * C / c3 1) * ((1 + τ ^ 2)⁻¹ * rexp (-(1 / 2) * ‖v‖ ^ 2))
  rw [norm_of_nonneg (by positivity)]
  --> ⊢ wt m τ * (ga v * D (τ⁻¹ • v)) ≤ 2 / √π * (2 * C / c3 1) * ((1 + τ ^ 2)⁻¹ * rexp (-(1 / 2) * ‖v‖ ^ 2))
  calc _ ≤ 2 / √π * (ga v * (C * (2 * exp (1 / 2 * ‖v‖ ^ 2)) / (1 + τ ^ 2))) := by gcongr; /-> ⊢ wt m τ ≤ 2 / √π -/ exact wt_le m τ
    _ = _ := by
      rw [show -(1 / 2) * ‖v‖ ^ 2 = -1 * ‖v‖ ^ 2 + 1 / 2 * ‖v‖ ^ 2 by ring, exp_add, ga]; /-> ⊢ 2 / √π * (rexp (-1 * ‖v‖ ^ 2) / c3 1 * …) = 2 / √π * (2 * C / c3 1) * ((1 + τ ^ 2)⁻¹ * (rexp (-1 * ‖v‖ ^ 2) * rexp (1 / 2 * ‖v‖ ^ 2))) -/ ring

def Kf (m a : ℝ) (D : Space → ℝ) : ℝ := ∫ τ in Ioi a, wt m τ * Qj τ⁻¹ D

lemma Nice.int1 {D : Space → ℝ} (h : Nice D) (m a : ℝ) : IntegrableOn (fun τ => wt m τ * Qj τ⁻¹ D) (Ioi a) := by
  simpa only [integral_const_mul] using! (h.int2 m a).integral_prod_left

lemma Nice.Kf_eq {D : Space → ℝ} (h : Nice D) (m a : ℝ) : Kf m a D =
    ∫ z : ℝ × Space, wt m z.1 * (ga z.2 * D (z.1⁻¹ • z.2)) ∂(volume.restrict (Ioi a)).prod volume := by
  rw [integral_prod _ (h.int2 m a)]; simp only [integral_const_mul]; /-> ⊢ Kf m a D = ∫ (x : ℝ) in Ioi a, wt m x * ∫ (a : Space), ga a * D (x⁻¹ • a) -/ rfl

lemma Kf_mono {D F : Space → ℝ} (h : Nice D) (k : Nice F) (l : ∀ v, D v ≤ F v) (m a : ℝ) : Kf m a D ≤ Kf m a F := by
  rw [h.Kf_eq, k.Kf_eq]
  --> ⊢ ∫ (z : ℝ × Space), wt m z.1 * (ga z.2 * D (z.1⁻¹ • z.2)) ∂(volume.restrict (Ioi a)).prod volume ≤ ∫ (z : ℝ × Space), wt m z.1 * (ga z.2 * F (z.1⁻¹ • z.2)) ∂(volume.restrict (Ioi a)).prod volume
  exact integral_mono (h.int2 m a) (k.int2 m a) fun z =>
    mul_le_mul_of_nonneg_left (mul_le_mul_of_nonneg_left (l _) (ga_pos _).le) (wt_pos _ _).le

lemma Kf_add {D F : Space → ℝ} (h : Nice D) (k : Nice F) (m a : ℝ) :
    Kf m a (fun v => D v + F v) = Kf m a D + Kf m a F := by
  rw [h.Kf_eq, k.Kf_eq, (h.add k).Kf_eq, ← integral_add (h.int2 m a) (k.int2 m a)]; /-> ⊢ ∫ (z : ℝ × Space), wt m z.1 * (ga z.2 * (D (z.1⁻¹ • z.2) + F (z.1⁻¹ • z.2))) ∂(volume.restrict (Ioi a)).prod volume = ∫ (a : ℝ × Space), wt m a.1 * (ga a.2 * D (a.1⁻¹ • a.2)) + wt m a.1 * (ga a.2 * F (a.1⁻¹ • a.2)) ∂(volume.restrict (Ioi a)).prod volume -/ simp only [mul_add]

lemma Kf_mul (D : Space → ℝ) (c m a : ℝ) : Kf m a (fun v => c * D v) = c * Kf m a D := by
  simp only [Kf, Qj, mul_left_comm _ c, integral_const_mul]

lemma Kf_lim {D : ℕ → Space → ℝ} {F L : Space → ℝ} (h : ∀ n, Nice (D n)) (k : Nice F) (hL : Nice L)
    (l : ∀ n v, D n v ≤ F v) (t : ∀ v, Tendsto (D · v) atTop (𝓝 (L v))) (m a : ℝ) :
    Tendsto (fun n => Kf m a (D n)) atTop (𝓝 (Kf m a L)) := by
  simp only [fun n => (h n).Kf_eq m a, hL.Kf_eq]
  --> ⊢ Tendsto (fun n => ∫ (z : ℝ × Space), wt m z.1 * (ga z.2 * D n (z.1⁻¹ • z.2)) ∂(volume.restrict (Ioi a)).prod volume) atTop (𝓝 (∫ (z : ℝ × Space), wt m z.1 * (ga z.2 * L (z.1⁻¹ • z.2)) ∂(volume.restrict (Ioi a)).prod volume))
  refine tendsto_integral_of_dominated_convergence _ (fun n => ((h n).int2 m a).1) (k.int2 m a)
    (fun n => ae_of_all _ fun z => ?_) (ae_of_all _ fun z => ((t _).const_mul _).const_mul _)
  --> n : ℕ;  z : ℝ × Space
  --> ⊢ ‖wt m z.1 * (ga z.2 * D n (z.1⁻¹ • z.2))‖ ≤ wt m z.1 * (ga z.2 * F (z.1⁻¹ • z.2))
  rw [norm_of_nonneg (mul_nonneg (wt_pos _ _).le (mul_nonneg (ga_pos _).le ((h n).nn _)))]
  --> ⊢ wt m z.1 * (ga z.2 * D n (z.1⁻¹ • z.2)) ≤ wt m z.1 * (ga z.2 * F (z.1⁻¹ • z.2))
  exact mul_le_mul_of_nonneg_left (mul_le_mul_of_nonneg_left (l _ _) (ga_pos _).le) (wt_pos _ _).le

lemma tonelli {A B : Type} [MeasurableSpace A] [MeasurableSpace B] {μ : Measure A} {ν : Measure B} [SFinite μ] [SFinite ν]
    (F : A → B → ℝ) (hm : AEStronglyMeasurable (fun z : A × B => F z.1 z.2) (μ.prod ν)) (h0 : ∀ a b, 0 ≤ F a b)
    (h1 : ∀ᵐ a ∂μ, Integrable (F a) ν) (h2 : Integrable (fun a => ∫ b, F a b ∂ν) μ) :
    Integrable (fun z : A × B => F z.1 z.2) (μ.prod ν) ∧ Integrable (fun b => ∫ a, F a b ∂μ) ν ∧
      ∫ b, ∫ a, F a b ∂μ ∂ν = ∫ a, ∫ b, F a b ∂ν ∂μ := by
  have i := (integrable_prod_iff hm).2 ⟨h1, by simpa only [fun a b => norm_of_nonneg (h0 a b)] using h2⟩
  --> i : Integrable (fun z => F z.1 z.2) (μ.prod ν)
  exact ⟨i, i.integral_prod_right, (integral_integral_swap i).symm⟩

def erf (x : ℝ) : ℝ := … (left out)

lemma erf_deriv (x : ℝ) : HasDerivAt erf (2 / √π * exp (-x ^ 2)) x :=
  ((Continuous.integral_hasStrictDerivAt (f := fun t => exp (-t ^ 2)) (by fun_prop) 0 x).hasDerivAt).const_mul _
@[fun_prop] lemma erf_cont : Continuous erf := continuous_iff_continuousAt.2 fun x => (erf_deriv x).continuousAt
@[simp] lemma erf_zero : erf 0 = 0 := by simp [erf]

lemma exp_sq_int : Integrable fun t : ℝ => exp (-t ^ 2) := by simpa using integrable_exp_neg_mul_sq one_pos

lemma erfc_eq (x : ℝ) : 1 - erf x = 2 / √π * ∫ t in Ioi x, exp (-t ^ 2) := by
  have h := integral_gaussian_Ioi 1
  simp only [neg_mul, one_mul, div_one] at h
  rw [← intervalIntegral.integral_interval_add_Ioi (b := x) exp_sq_int.integrableOn exp_sq_int.integrableOn] at h
  rw [erf, eq_sub_of_add_eq h]; field_simp; ring

lemma erfc_nn (x : ℝ) : 0 ≤ 1 - erf x := by rw [erfc_eq]; positivity

lemma erf_nn {x : ℝ} (h : 0 ≤ x) : 0 ≤ erf x :=
  mul_nonneg (by positivity) (intervalIntegral.integral_nonneg h fun _ _ => (exp_pos _).le)

lemma erf_mono : Monotone erf := monotone_of_hasDerivAt_nonneg erf_deriv fun x => by dsimp; positivity

lemma erfc_lim (n : ℕ) : Tendsto (fun x => x ^ n * (1 - erf x)) atTop (𝓝 0) := by
  have := (tendsto_pow_mul_exp_neg_atTop_nhds_zero n).const_mul (2 / √π)
  --> this : Tendsto (fun x => 2 / √π * (x ^ n * rexp (-x))) atTop (𝓝 (2 / √π * 0))
  rw [mul_zero] at this
  --> this : Tendsto (fun x => 2 / √π * (x ^ n * rexp (-x))) atTop (𝓝 0)
  refine squeeze_zero' ?_ ?_ this <;> filter_upwards [eventually_ge_atTop 1] with x hx
  --> x : ℝ;  hx : 1 ≤ x  ⊢ 0 ≤ x ^ n * (1 - erf x)
  · exact mul_nonneg (by positivity) (erfc_nn x)
  --> x : ℝ;  hx : 1 ≤ x  ⊢ x ^ n * (1 - erf x) ≤ 2 / √π * (x ^ n * rexp (-x))
  · rw [erfc_eq, mul_left_comm, ← integral_exp_neg_Ioi x]
    --> ⊢ 2 / √π * (x ^ n * ∫ (t : ℝ) in Ioi x, rexp (-t ^ 2)) ≤ 2 / √π * (x ^ n * ∫ (x : ℝ) in Ioi x, rexp (-x))
    refine mul_le_mul_of_nonneg_left (mul_le_mul_of_nonneg_left ?_ (by positivity)) (by positivity)
    --> ⊢ ∫ (t : ℝ) in Ioi x, rexp (-t ^ 2) ≤ ∫ (x : ℝ) in Ioi x, rexp (-x)
    exact setIntegral_mono_on exp_sq_int.integrableOn (integrableOn_exp_neg_Ioi x) measurableSet_Ioi
      fun t (ht : x < t) => exp_le_exp.2 (by nlinarith)

lemma erf_lim : Tendsto erf atTop (𝓝 1) := by simpa using (erfc_lim 0).const_sub 1

lemma ftc {F f : ℝ → ℝ} {a u v : ℝ} (d : ∀ x, a < x → HasDerivAt F (f x) x) (n : ∀ x, 0 ≤ f x)
    (hu : Tendsto F (𝓝[>] a) (𝓝 u)) (hv : Tendsto F atTop (𝓝 v)) :
    IntegrableOn f (Ioi a) ∧ ∫ x in Ioi a, f x = v - u := by
  have c : ContinuousWithinAt (Function.update F a u) (Ici a) a := by
    rwa [continuousWithinAt_update_same, Ici_sdiff_left]
  have d' : ∀ x ∈ Ioi a, HasDerivAt (Function.update F a u) (f x) x := fun x hx =>
    (d x hx).congr_of_eventuallyEq (by filter_upwards [lt_mem_nhds hx] with y hy; /-> x : ℝ;  hx : x ∈ Ioi a;  y : ℝ;  hy : a < y  ⊢ Function.update F a u y = F y -/ simp [hy.ne'])
  have t : Tendsto (Function.update F a u) atTop (𝓝 v) :=
    hv.congr' (by filter_upwards [eventually_gt_atTop a] with y hy; /-> y : ℝ;  hy : a < y  ⊢ F y = Function.update F a u y -/ simp [hy.ne'])
  exact ⟨integrableOn_Ioi_deriv_of_nonneg c d' (fun x _ => n x) t, by
    --> ⊢ ∫ (x : ℝ) in Ioi a, f x = v - u
    simpa using integral_Ioi_of_hasDerivAt_of_nonneg c d' (fun x _ => n x) t⟩

def Fk (p τ : ℝ) : ℝ := τ * hk τ⁻¹ p - √π / 2 * p * erf (τ⁻¹ * (p / 2))

lemma Fk_deriv (p : ℝ) {τ : ℝ} (h : 0 < τ) : HasDerivAt (Fk p) (hk τ⁻¹ p) τ := by
  have i := hasDerivAt_inv h.ne'
  --> i : HasDerivAt (fun y => y⁻¹) (-(τ ^ 2)⁻¹) τ
  have := ((hasDerivAt_id' τ).fun_mul ((((i.fun_pow 2).mul_const (p ^ 2)).div_const 4).fun_neg.exp.const_sub 1)).fun_sub
    (((erf_deriv _).comp τ (i.mul_const (p / 2))).const_mul (√π / 2 * p))
  --> this : HasDerivAt (fun i => i * (1 - rexp (-(i⁻¹ ^ 2 * p ^ 2 / 4))) - √π / 2 * p * (erf ∘ fun y => y⁻¹ * (p / 2)) i) (1 * (1 - rexp (-(τ⁻¹ ^ 2 * p ^ 2 / 4))) + τ * -(rexp (-(τ⁻¹ ^ 2 * p ^ 2 / 4)) * -(↑2 * τ⁻¹ ^ (2 - 1) * -(τ ^ 2)⁻¹ * p ^ 2 / 4)) - √π / 2 * p * (2 / √π * rexp (-(τ⁻¹ * (p / 2)) ^ 2) * (-(τ ^ 2)⁻¹ * (p / 2)))) τ
  refine this.congr_deriv ?_
  --> ⊢ 1 * (1 - rexp (-(τ⁻¹ ^ 2 * p ^ 2 / 4))) + τ * -(rexp (-(τ⁻¹ ^ 2 * p ^ 2 / 4)) * -(↑2 * τ⁻¹ ^ (2 - 1) * -(τ ^ 2)⁻¹ * p ^ 2 / 4)) - √π / 2 * p * (2 / √π * rexp (-(τ⁻¹ * (p / 2)) ^ 2) * (-(τ ^ 2)⁻¹ * (p / 2))) = hk τ⁻¹ p
  rw [show (τ⁻¹ * (p / 2)) ^ 2 = τ⁻¹ ^ 2 * p ^ 2 / 4 by ring, hk]
  --> ⊢ … - √π / 2 * p * (2 / √π * rexp (-(τ⁻¹ ^ 2 * p ^ 2 / 4)) * (-(τ ^ 2)⁻¹ * (p / 2))) = 1 - rexp (-(τ⁻¹ ^ 2 * p ^ 2 / 4))
  generalize exp _ = e
  --> e : ℝ  ⊢ 1 * (1 - e) + τ * -(e * …) - √π / 2 * p * (2 / √π * e * (-(τ ^ 2)⁻¹ * (p / 2))) = 1 - e
  norm_num; field_simp; /-> ⊢ 2 * ((1 - e) * τ ^ 2 * 4 + -(e * 2 * p ^ 2)) + e * p ^ 2 * 4 = (1 - e) * τ ^ 2 * 2 * 4 -/ ring

lemma Fk_lim (p : ℝ) : Tendsto (Fk p) atTop (𝓝 0) := by
  have i := tendsto_inv_atTop_zero (𝕜 := ℝ)
  --> i : Tendsto (fun r => r⁻¹) atTop (𝓝 0)
  have h1 : Tendsto (fun τ => τ * hk τ⁻¹ p) atTop (𝓝 0) := by
    refine squeeze_zero' ?_ ?_ (by simpa using i.mul_const (p ^ 2 / 4)) <;> filter_upwards [eventually_gt_atTop 0] with x hx
    --> x : ℝ;  hx : 0 < x  ⊢ 0 ≤ x * hk x⁻¹ p
    · exact mul_nonneg hx.le (hk_nn _ _)
    --> x : ℝ;  hx : 0 < x  ⊢ x * hk x⁻¹ p ≤ x⁻¹ * (p ^ 2 / 4)
    · exact (mul_le_mul_of_nonneg_left (hk_le' _ _) hx.le).trans_eq (by field_simp)
  simpa using! h1.sub (((erf_cont.tendsto _).comp (i.mul_const (p / 2))).const_mul (√π / 2 * p))

lemma hk_total {p : ℝ} (hp : 0 ≤ p) :
    IntegrableOn (fun τ => hk τ⁻¹ p) (Ioi 0) ∧ ∫ τ in Ioi 0, hk τ⁻¹ p = √π / 2 * p := by
  rcases hp.eq_or_lt with rfl | hp
  --> hp : 0 ≤ 0
  --> ⊢ IntegrableOn (fun τ => hk τ⁻¹ 0) (Ioi 0) volume ∧ ∫ (τ : ℝ) in Ioi 0, hk τ⁻¹ 0 = √π / 2 * 0
  · simp [hk]
  --> hp : 0 < p
  have h1 : Tendsto (fun τ => τ * hk τ⁻¹ p) (𝓝[>] 0) (𝓝 0) := by
    refine squeeze_zero' ?_ ?_ (tendsto_id.mono_left nhdsWithin_le_nhds) <;>
      filter_upwards [self_mem_nhdsWithin] with x (hx : 0 < x)
    --> x : ℝ;  hx : 0 < x  ⊢ 0 ≤ x * hk x⁻¹ p
    · exact mul_nonneg hx.le (hk_nn _ _)
    --> x : ℝ;  hx : 0 < x  ⊢ x * hk x⁻¹ p ≤ id x
    · exact mul_le_of_le_one_right hx.le (hk_le _ _)
  simpa using ftc (fun x hx => Fk_deriv p hx) (fun _ => hk_nn _ _) (h1.sub ((erf_lim.comp
    (tendsto_inv_nhdsGT_zero.atTop_mul_const (half_pos hp))).const_mul (√π / 2 * p))) (Fk_lim p)

def Tm (m p : ℝ) : ℝ := √(p ^ 2 + m ^ 2)
def Lv (m a p : ℝ) : ℝ := ∫ τ in Ioi a, wt m τ * hk τ⁻¹ p

lemma Lv_int (m : ℝ) {a p : ℝ} (ha : 0 ≤ a) (hp : 0 ≤ p) : IntegrableOn (fun τ => wt m τ * hk τ⁻¹ p) (Ioi a) :=
  Integrable.bdd_mul ((hk_total hp).1.mono_set (Ioi_subset_Ioi ha)) (wt_meas m).aestronglyMeasurable
    (ae_of_all _ fun x => (norm_of_nonneg (wt_pos m x).le).trans_le (wt_le m x))

lemma Lv_zero {m : ℝ} (hm : 0 ≤ m) (p : ℝ) : Lv m 0 p = Tm m p - m := by
  have : ∀ τ, wt m τ * hk τ⁻¹ p = 2 / √π * (hk τ⁻¹ (Tm m p) - hk τ⁻¹ m) := fun τ => by
    --> τ : ℝ  ⊢ wt m τ * hk τ⁻¹ p = 2 / √π * (hk τ⁻¹ (Tm m p) - hk τ⁻¹ m)
    simp only [wt, hk, Tm]
    --> ⊢ 2 / √π * rexp (-(τ⁻¹ ^ 2 * m ^ 2 / 4)) * (1 - rexp (-(τ⁻¹ ^ 2 * p ^ 2 / 4))) = 2 / √π * (1 - rexp (-(τ⁻¹ ^ 2 * √(p ^ 2 + m ^ 2) ^ 2 / 4)) - (1 - rexp (-(τ⁻¹ ^ 2 * m ^ 2 / 4))))
    rw [sq_sqrt (by positivity), mul_add, add_div, neg_add, exp_add]; /-> ⊢ … = 2 / √π * (1 - rexp (-(τ⁻¹ ^ 2 * p ^ 2 / 4)) * rexp (-(τ⁻¹ ^ 2 * m ^ 2 / 4)) - (1 - rexp (-(τ⁻¹ ^ 2 * m ^ 2 / 4)))) -/ ring
  have h := hk_total (p := Tm m p) (sqrt_nonneg _)
  --> h : IntegrableOn (fun τ => hk τ⁻¹ (Tm m p)) (Ioi 0) volume ∧ ∫ (τ : ℝ) in Ioi 0, hk τ⁻¹ (Tm m p) = √π / 2 * Tm m p
  simp only [Lv, this]
  --> ⊢ ∫ (τ : ℝ) in Ioi 0, 2 / √π * (hk τ⁻¹ (Tm m p) - hk τ⁻¹ m) = Tm m p - m
  rw [integral_const_mul, integral_sub h.1 (hk_total hm).1, h.2, (hk_total hm).2]; /-> ⊢ 2 / √π * (√π / 2 * Tm m p - √π / 2 * m) = Tm m p - m -/ field_simp

lemma Lv_cut {a : ℝ} (ha : 0 < a) (p : ℝ) : Lv 0 a p = -(2 / √π * Fk p a) := by
  have := (ftc (fun x hx => Fk_deriv p (ha.trans hx)) (fun _ => hk_nn _ _)
    (Fk_deriv p ha).continuousAt.continuousWithinAt (Fk_lim p)).2
  --> this : ∫ (x : ℝ) in Ioi a, hk x⁻¹ p = 0 - Fk p a
  simp [Lv, wt, integral_const_mul, this]

lemma Lv_mono {a p q : ℝ} (ha : 0 ≤ a) (hp : 0 ≤ p) (h : p ≤ q) : Lv 0 a p ≤ Lv 0 a q :=
  integral_mono (Lv_int 0 ha hp) (Lv_int 0 ha (hp.trans h)) fun τ =>
    mul_le_mul_of_nonneg_left (hk_mono _ hp h) (wt_pos _ _).le

lemma Lv_le {a p : ℝ} (ha : 0 ≤ a) (hp : 0 ≤ p) : Lv 0 a p ≤ p := by
  refine le_trans (b := Lv 0 0 p) ?_ (by simp [Lv_zero, Tm, sqrt_sq hp])
  --> ⊢ Lv 0 a p ≤ Lv 0 0 p
  exact setIntegral_mono_set (Lv_int 0 le_rfl hp) (ae_of_all _ fun τ => mul_nonneg (wt_pos _ _).le (hk_nn _ _))
    (Ioi_subset_Ioi ha).eventuallyLE

section
variable {E : Type} [MeasureSpace E] [SFinite (volume : Measure E)] {ρ : E → ℝ} {P : E → Space} {D : Space → ℝ}

lemma Spec.int1 (s : Spec ρ P D) (h : Space) : Integrable fun p => (1 - cos ⟪P p, h⟫) * ρ p := by
  have := s.meas
  --> this : Measurable P
  exact s.int.bdd_mul (Measurable.aestronglyMeasurable (by fun_prop)) (ae_of_all _ fun x => omc_le _)

lemma Spec.nice (s : Spec ρ P D) (h : ∃ C, ∀ v, D v ≤ C * ‖v‖ ^ 2) : Nice D := by
  obtain ⟨C, hC⟩ := h
  --> C : ℝ;  hC : ∀ (v : Space), D v ≤ C * ‖v‖ ^ 2
  have b : ∀ v p, ‖(1 - cos ⟪P p, v⟫) * ρ p‖ ≤ 2 * ρ p := fun v p => by
    --> v : Space;  p : E  ⊢ ‖(1 - cos ⟪P p, v⟫) * ρ p‖ ≤ 2 * ρ p
    rw [norm_mul, norm_of_nonneg (s.nn p)]; /-> ⊢ ‖1 - cos ⟪P p, v⟫‖ * ρ p ≤ 2 * ρ p -/ exact mul_le_mul_of_nonneg_right (omc_le _) (s.nn p)
  refine ⟨?_, max C (∫ p, 2 * ρ p), fun v => ⟨?_, le_max_of_le_right ?_, (hC v).trans (by gcongr; /-> v : Space  ⊢ C ≤ max C (∫ (p : E), 2 * ρ p) -/ exact le_max_left _ _)⟩⟩
  --> ⊢ Continuous D
  · rw [funext s.eq]
    --> ⊢ Continuous fun x => ∫ (p : E), (1 - cos ⟪P p, x⟫) * ρ p
    exact continuous_of_dominated (fun v => (s.int1 v).1) (fun v => ae_of_all _ (b v)) (s.int.const_mul 2)
      (ae_of_all _ fun p => by fun_prop)
  --> v : Space  ⊢ 0 ≤ D v
  · rw [s.eq]; /-> ⊢ 0 ≤ ∫ (p : E), (1 - cos ⟪P p, v⟫) * ρ p -/ exact integral_nonneg fun p => mul_nonneg (sub_nonneg.2 (cos_le_one _)) (s.nn p)
  --> v : Space  ⊢ D v ≤ ∫ (p : E), 2 * ρ p
  · rw [s.eq]; /-> ⊢ ∫ (p : E), (1 - cos ⟪P p, v⟫) * ρ p ≤ ∫ (p : E), 2 * ρ p -/ exact integral_mono (s.int1 v) (s.int.const_mul 2) fun p => (le_abs_self _).trans (b v p)

lemma Spec.heat (s : Spec ρ P D) (t : ℝ) :
    Integrable (fun p => hk t ‖P p‖ * ρ p) ∧ ∫ p, hk t ‖P p‖ * ρ p = Qj t D := by
  have := s.meas
  --> this : Measurable P
  have i : Integrable (fun z : Space × E => ga z.1 * (1 - cos ⟪P z.2, t • z.1⟫) * ρ z.2) (volume.prod volume) := by
    simp only [fun a b c : ℝ => mul_right_comm a (1 - b) c]
    --> ⊢ Integrable (fun z => ga z.1 * ρ z.2 * (1 - cos ⟪P z.2, t • z.1⟫)) (volume.prod volume)
    exact (ga_int.mul_prod s.int).mul_bdd (Measurable.aestronglyMeasurable (by fun_prop)) (ae_of_all _ fun x => omc_le _)
  have h1 := i.integral_prod_right
  --> h1 : Integrable (fun y => ∫ (x : Space), ga (x, y).1 * (1 - cos ⟪P (x, y).2, t • (x, y).1⟫) * ρ (x, y).2) volume
  have h2 := integral_integral_swap (f := fun h p => ga h * (1 - cos ⟪P p, t • h⟫) * ρ p) i
  --> h2 : ∫ (x : Space), ∫ (y : E), ga x * (1 - cos ⟪P y, t • x⟫) * ρ y ∂volume = ∫ (y : E), ∫ (x : Space), ga x * (1 - cos ⟪P y, t • x⟫) * ρ y ∂volume
  simp only [integral_mul_const, Qj_cos] at h1 h2
  --> h1 : Integrable (fun y => hk t ‖P y‖ * ρ y) volume
  --> h2 : ∫ (x : Space), ∫ (y : E), ga x * (1 - cos ⟪P y, t • x⟫) * ρ y ∂volume = ∫ (y : E), hk t ‖P y‖ * ρ y
  refine ⟨h1, ?_⟩
  --> ⊢ ∫ (p : E), hk t ‖P p‖ * ρ p = Qj t D
  simp only [← h2, Qj, s.eq, mul_assoc, integral_const_mul]

lemma Spec.levy (s : Spec ρ P D) (n : Nice D) (m : ℝ) {a : ℝ} (ha : 0 ≤ a) :
    Integrable (fun p => Lv m a ‖P p‖ * ρ p) ∧ ∫ p, Lv m a ‖P p‖ * ρ p = Kf m a D := by
  have := s.meas
  --> this : Measurable P
  have e : ∀ τ, ∫ p, wt m τ * hk τ⁻¹ ‖P p‖ * ρ p = wt m τ * Qj τ⁻¹ D := fun τ => by
    --> τ : ℝ  ⊢ ∫ (p : E), wt m τ * hk τ⁻¹ ‖P p‖ * ρ p = wt m τ * Qj τ⁻¹ D
    simp only [mul_assoc, integral_const_mul, (s.heat _).2]
  have := (tonelli (μ := volume.restrict (Ioi a)) (ν := volume) (fun τ p => wt m τ * hk τ⁻¹ ‖P p‖ * ρ p)
    ((Measurable.aestronglyMeasurable (by unfold hk; fun_prop)).fun_mul s.int.1.comp_snd)
    (fun τ p => mul_nonneg (mul_nonneg (wt_pos _ _).le (hk_nn _ _)) (s.nn p))
    (ae_of_all _ fun τ => by simpa only [mul_assoc] using (s.heat τ⁻¹).1.const_mul _)
    (by simpa only [e] using! n.int1 m a)).2
  --> this : Integrable (fun b => ∫ (a : ℝ) in Ioi a, wt m a * hk a⁻¹ ‖P b‖ * ρ b) volume ∧ ∫ (b : E), ∫ (a : ℝ) in Ioi a, wt m a * hk a⁻¹ ‖P b‖ * ρ b = ∫ (a : ℝ) in Ioi a, ∫ (b : E), wt m a * hk a⁻¹ ‖P b‖ * ρ b
  simpa only [e, integral_mul_const] using! this

lemma Spec.kin (s : Spec ρ P D) (n : Nice D) {m : ℝ} (hm : 0 ≤ m) :
    Integrable (fun p => Tm m ‖P p‖ * ρ p) ∧ ∫ p, Tm m ‖P p‖ * ρ p = m * (∫ p, ρ p) + Kf m 0 D := by
  have h := s.levy n m le_rfl
  --> h : Integrable (fun p => Lv m 0 ‖P p‖ * ρ p) volume ∧ ∫ (p : E), Lv m 0 ‖P p‖ * ρ p = Kf m 0 D
  have : ∀ p, Tm m ‖P p‖ * ρ p = m * ρ p + Lv m 0 ‖P p‖ * ρ p := fun p => by rw [Lv_zero hm]; /-> p : E  ⊢ Tm m ‖P p‖ * ρ p = m * ρ p + (Tm m ‖P p‖ - m) * ρ p -/ ring
  simp only [this]
  --> ⊢ Integrable (fun p => m * ρ p + Lv m 0 ‖P p‖ * ρ p) volume ∧ ∫ (p : E), m * ρ p + Lv m 0 ‖P p‖ * ρ p = (m * ∫ (p : E), ρ p) + Kf m 0 D
  exact ⟨(s.int.const_mul m).add h.1, by rw [integral_add (s.int.const_mul m) h.1, h.2, integral_const_mul]⟩
end

/-- The Gaussian mean of the Coulomb potential. -/
lemma ga_coulomb {τ : ℝ} (hτ : 0 < τ) {y : Space} (hy : y ≠ 0) :
    Integrable (fun h => ga h * ‖y + τ⁻¹ • h‖⁻¹) ∧ ∫ h, ga h * ‖y + τ⁻¹ • h‖⁻¹ = erf (τ * ‖y‖) * ‖y‖⁻¹ := by
  have hr := norm_pos_iff.2 hy
  --> hr : 0 < ‖y‖
  let f := fun v : ℝ => (τ / √(τ ^ 2 + v ^ 2)) ^ 3 * exp (-(τ * ‖y‖ * (v / √(τ ^ 2 + v ^ 2))) ^ 2)
  have e : ∀ v : ℝ, ∫ h, ga h * exp (-‖y + τ⁻¹ • h‖ ^ 2 * v ^ 2) = f v := fun v => by
    --> v : ℝ  ⊢ ∫ (h : Space), ga h * rexp (-‖y + τ⁻¹ • h‖ ^ 2 * v ^ 2) = f v
    have := ga_exp (b := v ^ 2 / τ ^ 2) (by positivity) (v ^ 2 * ‖y‖ ^ 2) (v ^ 2 / τ) y
    --> this : ∫ (h : Space), ga h * rexp (-(v ^ 2 * ‖y‖ ^ 2 + 2 * (v ^ 2 / τ) * ⟪y, h⟫ + v ^ 2 / τ ^ 2 * ‖h‖ ^ 2)) = √(1 / (1 + v ^ 2 / τ ^ 2)) ^ 3 * rexp (-(v ^ 2 * ‖y‖ ^ 2) + (v ^ 2 / τ) ^ 2 * ‖y‖ ^ 2 / (1 + v ^ 2 / τ ^ 2))
    rw [show 1 / (1 + v ^ 2 / τ ^ 2) = τ ^ 2 / (τ ^ 2 + v ^ 2) by field_simp, sqrt_div (sq_nonneg _), sqrt_sq hτ.le] at this
    --> this : … = (τ / √(τ ^ 2 + v ^ 2)) ^ 3 * …
    refine Eq.trans ?_ (this.trans ?_)
    --> ⊢ … = ∫ (h : Space), ga h * rexp (-(v ^ 2 * ‖y‖ ^ 2 + 2 * (v ^ 2 / τ) * ⟪y, h⟫ + v ^ 2 / τ ^ 2 * ‖h‖ ^ 2))
    · congr 1; ext h; congr 2
      --> h : Space
      --> ⊢ -‖y + τ⁻¹ • h‖ ^ 2 * v ^ 2 = -(v ^ 2 * ‖y‖ ^ 2 + 2 * (v ^ 2 / τ) * ⟪y, h⟫ + v ^ 2 / τ ^ 2 * ‖h‖ ^ 2)
      simp only [norm_add_sq_real, real_inner_smul_right, norm_smul, mul_pow, Real.norm_eq_abs, sq_abs]; /-> ⊢ -(‖y‖ ^ 2 + 2 * (τ⁻¹ * ⟪y, h⟫) + τ⁻¹ ^ 2 * ‖h‖ ^ 2) * v ^ 2 = … -/ ring
    --> ⊢ (τ / √(τ ^ 2 + v ^ 2)) ^ 3 * rexp (-(v ^ 2 * ‖y‖ ^ 2) + (v ^ 2 / τ) ^ 2 * ‖y‖ ^ 2 / (1 + v ^ 2 / τ ^ 2)) = f v
    · simp only [f]; congr 2
      --> ⊢ -(v ^ 2 * ‖y‖ ^ 2) + (v ^ 2 / τ) ^ 2 * ‖y‖ ^ 2 / (1 + v ^ 2 / τ ^ 2) = -(τ * ‖y‖ * (v / √(τ ^ 2 + v ^ 2))) ^ 2
      rw [mul_pow, div_pow v, sq_sqrt (by positivity)]; field_simp; /-> ⊢ v ^ 2 * (-(τ ^ 2 + v ^ 2) + v ^ 2) = -(v ^ 2 * τ ^ 2) -/ ring
  have d : ∀ v, HasDerivAt (fun v => √π / 2 / ‖y‖ * erf (τ * ‖y‖ * (v / √(τ ^ 2 + v ^ 2)))) (f v) v := fun v => by
    --> v : ℝ  ⊢ HasDerivAt (fun v => √π / 2 / ‖y‖ * erf (τ * ‖y‖ * (v / √(τ ^ 2 + v ^ 2)))) (f v) v
    have p : 0 < τ ^ 2 + v ^ 2 := by positivity
    have := ((erf_deriv _).comp v (((hasDerivAt_id' v).fun_div (((hasDerivAt_pow 2 v).const_add (τ ^ 2)).sqrt p.ne')
      (sqrt_pos.2 p).ne').const_mul (τ * ‖y‖))).const_mul (√π / 2 / ‖y‖)
    --> this : HasDerivAt (fun y_1 => √π / 2 / ‖y‖ * (erf ∘ fun y_2 => τ * ‖y‖ * (y_2 / √(τ ^ 2 + y_2 ^ 2))) y_1) (√π / 2 / ‖y‖ * (2 / √π * rexp (-(τ * ‖y‖ * (v / √(τ ^ 2 + v ^ 2))) ^ 2) * (τ * ‖y‖ * ((1 * √(τ ^ 2 + v ^ 2) - v * (↑2 * v ^ (2 - 1) / (2 * √(τ ^ 2 + v ^ 2)))) / √(τ ^ 2 + v ^ 2) ^ 2)))) v
    refine this.congr_deriv ?_
    --> ⊢ √π / 2 / ‖y‖ * (2 / √π * rexp (-(τ * ‖y‖ * (v / √(τ ^ 2 + v ^ 2))) ^ 2) * (τ * ‖y‖ * ((1 * √(τ ^ 2 + v ^ 2) - v * (↑2 * v ^ (2 - 1) / (2 * √(τ ^ 2 + v ^ 2)))) / √(τ ^ 2 + v ^ 2) ^ 2))) = f v
    simp only [f]
    --> ⊢ … = (τ / √(τ ^ 2 + v ^ 2)) ^ 3 * rexp (-(τ * ‖y‖ * (v / √(τ ^ 2 + v ^ 2))) ^ 2)
    generalize exp _ = e
    --> e : ℝ  ⊢ √π / 2 / ‖y‖ * (2 / √π * e * …) = (τ / √(τ ^ 2 + v ^ 2)) ^ 3 * e
    norm_num; field_simp; rw [sq_sqrt p.le]; /-> ⊢ e * (τ ^ 2 + v ^ 2 - v ^ 2) = e * τ ^ 2 -/ ring
  have l : Tendsto (fun v : ℝ => v / √(τ ^ 2 + v ^ 2)) atTop (𝓝 1) := by
    have := ((((tendsto_inv_atTop_zero (𝕜 := ℝ)).const_mul τ).pow 2).add_const 1).sqrt.inv₀ (by simp)
    --> this : Tendsto (fun x => (√((τ * x⁻¹) ^ 2 + 1))⁻¹) atTop (𝓝 (√((τ * 0) ^ 2 + 1))⁻¹)
    simp only [mul_zero, ne_eq, OfNat.ofNat_ne_zero, not_false_eq_true, zero_pow, zero_add, sqrt_one, inv_one] at this
    --> this : Tendsto (fun x => (√((τ * x⁻¹) ^ 2 + 1))⁻¹) atTop (𝓝 1)
    refine this.congr' ?_
    --> ⊢ (fun x => (√((τ * x⁻¹) ^ 2 + 1))⁻¹) =ᶠ[atTop] fun v => v / √(τ ^ 2 + v ^ 2)
    filter_upwards [eventually_gt_atTop 0] with v hv
    --> v : ℝ;  hv : 0 < v  ⊢ (√((τ * v⁻¹) ^ 2 + 1))⁻¹ = v / √(τ ^ 2 + v ^ 2)
    rw [show (τ * v⁻¹) ^ 2 + 1 = (τ ^ 2 + v ^ 2) / v ^ 2 by field_simp, sqrt_div (by positivity), sqrt_sq hv.le, inv_div]
  have F := ftc (a := 0) (fun v _ => d v) (fun v => by positivity) (d 0).continuousAt.continuousWithinAt
    (((erf_cont.tendsto _).comp (l.const_mul (τ * ‖y‖))).const_mul _)
  --> F : IntegrableOn f (Ioi 0) volume ∧ ∫ (x : ℝ) in Ioi 0, f x = √π / 2 / ‖y‖ * erf (τ * ‖y‖ * 1) - (fun v => √π / 2 / ‖y‖ * erf (τ * ‖y‖ * (v / √(τ ^ 2 + v ^ 2)))) 0
  have T := (tonelli (μ := volume.restrict (Ioi 0)) (ν := volume) (fun (v : ℝ) h => ga h * exp (-‖y + τ⁻¹ • h‖ ^ 2 * v ^ 2))
    (Continuous.aestronglyMeasurable (by fun_prop)) (fun v h => (mul_pos (ga_pos h) (exp_pos _)).le)
    (ae_of_all _ fun v => .of_integral_ne_zero (by rw [e]; positivity)) (by simpa only [e] using! F.1)).2
  --> T : Integrable (fun b => ∫ (a : ℝ) in Ioi 0, ga b * rexp (-‖y + τ⁻¹ • b‖ ^ 2 * a ^ 2)) volume ∧ ∫ (b : Space), ∫ (a : ℝ) in Ioi 0, ga b * rexp (-‖y + τ⁻¹ • b‖ ^ 2 * a ^ 2) = ∫ (a : ℝ) in Ioi 0, ∫ (b : Space), ga b * rexp (-‖y + τ⁻¹ • b‖ ^ 2 * a ^ 2)
  have g : ∀ h, ∫ v in Ioi (0 : ℝ), ga h * exp (-‖y + τ⁻¹ • h‖ ^ 2 * v ^ 2) = √π / 2 * (ga h * ‖y + τ⁻¹ • h‖⁻¹) := fun h => by
    --> h : Space
    --> ⊢ ∫ (v : ℝ) in Ioi 0, ga h * rexp (-‖y + τ⁻¹ • h‖ ^ 2 * v ^ 2) = √π / 2 * (ga h * ‖y + τ⁻¹ • h‖⁻¹)
    rw [integral_const_mul, integral_gaussian_Ioi, sqrt_div pi_pos.le, sqrt_sq (norm_nonneg _)]; /-> ⊢ ga h * (√π / ‖y + τ⁻¹ • h‖ / 2) = √π / 2 * (ga h * ‖y + τ⁻¹ • h‖⁻¹) -/ ring
  simp only [e, g] at T
  --> T : Integrable (fun b => √π / 2 * (ga b * ‖y + τ⁻¹ • b‖⁻¹)) volume ∧ ∫ (b : Space), √π / 2 * (ga b * ‖y + τ⁻¹ • b‖⁻¹) = ∫ (a : ℝ) in Ioi 0, f a
  have p : √π / 2 ≠ 0 := by positivity
  refine ⟨(integrable_const_mul_iff p.isUnit _).1 T.1, mul_left_cancel₀ p ?_⟩
  --> ⊢ √π / 2 * ∫ (h : Space), ga h * ‖y + τ⁻¹ • h‖⁻¹ = √π / 2 * (erf (τ * ‖y‖) * ‖y‖⁻¹)
  rw [← integral_const_mul, T.2, F.2]; simp; /-> ⊢ √π / 2 / ‖y‖ * erf (τ * ‖y‖) = √π / 2 * (erf (τ * ‖y‖) * ‖y‖⁻¹) -/ ring

/-- What is left of `2 / (π r)` after the jumps shorter than `1 / a` have cancelled its singularity. -/
def Wc (a r : ℝ) : ℝ := 2 / √π * (a * (1 - erf (a * r)) + (1 - exp (-(a * r) ^ 2)) / (√π * r))

lemma Wc_deriv (r a : ℝ) : HasDerivAt (Wc · r) (2 / √π * (1 - erf (a * r))) a := by
  have i := (hasDerivAt_id' a).mul_const r
  --> i : HasDerivAt (fun y => y * r) (1 * r) a
  have := (((hasDerivAt_id' a).fun_mul (((erf_deriv _).comp a i).const_sub 1)).fun_add
    (((i.fun_pow 2).fun_neg.exp.const_sub 1).div_const (√π * r))).const_mul (2 / √π)
  --> this : HasDerivAt (fun y => 2 / √π * (y * (1 - (erf ∘ fun y => y * r) y) + (1 - rexp (-(y * r) ^ 2)) / (√π * r))) (2 / √π * (1 * (1 - (erf ∘ fun y => y * r) a) + a * -(2 / √π * rexp (-(a * r) ^ 2) * (1 * r)) + -(rexp (-(a * r) ^ 2) * -(↑2 * (a * r) ^ (2 - 1) * (1 * r))) / (√π * r))) a
  refine this.congr_deriv ?_
  --> ⊢ 2 / √π * (1 * (1 - (erf ∘ fun y => y * r) a) + a * -(2 / √π * rexp (-(a * r) ^ 2) * (1 * r)) + -(rexp (-(a * r) ^ 2) * -(↑2 * (a * r) ^ (2 - 1) * (1 * r))) / (√π * r)) = 2 / √π * (1 - erf (a * r))
  rcases eq_or_ne r 0 with rfl | h
  --> i : HasDerivAt (fun y => y * 0) (1 * 0) a
  --> this : HasDerivAt (fun y => 2 / √π * (y * (1 - (erf ∘ fun y => y * 0) y) + (1 - rexp (-(y * 0) ^ 2)) / (√π * 0))) (2 / √π * (1 * (1 - (erf ∘ fun y => y * 0) a) + a * -(2 / √π * rexp (-(a * 0) ^ 2) * (1 * 0)) + -(rexp (-(a * 0) ^ 2) * -(↑2 * (a * 0) ^ (2 - 1) * (1 * 0))) / (√π * 0))) a
  --> ⊢ 2 / √π * (1 * (1 - (erf ∘ fun y => y * 0) a) + a * -(2 / √π * rexp (-(a * 0) ^ 2) * (1 * 0)) + -(rexp (-(a * 0) ^ 2) * -(↑2 * (a * 0) ^ (2 - 1) * (1 * 0))) / (√π * 0)) = 2 / √π * (1 - erf (a * 0))
  · simp
  --> h : r ≠ 0
  · generalize exp _ = e
    --> e : ℝ
    --> ⊢ 2 / √π * (1 * (1 - (erf ∘ fun y => y * r) a) + a * -(2 / √π * e * (1 * r)) + -(e * -(↑2 * (a * r) ^ (2 - 1) * (1 * r))) / (√π * r)) = 2 / √π * (1 - erf (a * r))
    congr 1; norm_num; field_simp; /-> ⊢ (1 - erf (a * r)) * √π + -(a * r * 2 * e) + a * r * 2 * e = (1 - erf (a * r)) * √π -/ ring

lemma Wc_anti {a r s : ℝ} (ha : 0 ≤ a) (h : r ≤ s) : Wc a s ≤ Wc a r := by
  have e : ∀ r, Wc a r = ∫ τ in (0 : ℝ)..a, 2 / √π * (1 - erf (τ * r)) := fun r => by
    --> h : r✝ ≤ s  ⊢ Wc a r = ∫ (τ : ℝ) in 0..a, 2 / √π * (1 - erf (τ * r))
    rw [intervalIntegral.integral_eq_sub_of_hasDerivAt (fun x _ => Wc_deriv r x) (Continuous.intervalIntegrable (by fun_prop) _ _)]
    --> ⊢ Wc a r = Wc a r - Wc 0 r
    simp [Wc]
  rw [e, e]
  --> ⊢ ∫ (τ : ℝ) in 0..a, 2 / √π * (1 - erf (τ * s)) ≤ ∫ (τ : ℝ) in 0..a, 2 / √π * (1 - erf (τ * r))
  refine intervalIntegral.integral_mono_on ha (Continuous.intervalIntegrable (by fun_prop) _ _)
    (Continuous.intervalIntegrable (by fun_prop) _ _) fun τ ht => ?_
  --> τ : ℝ;  ht : τ ∈ Icc 0 a  ⊢ 2 / √π * (1 - erf (τ * s)) ≤ 2 / √π * (1 - erf (τ * r))
  gcongr; /-> ⊢ erf (τ * r) ≤ erf (τ * s) -/ exact erf_mono (mul_le_mul_of_nonneg_left h ht.1)

lemma Wc_tail (a : ℝ) {r : ℝ} (hr : 0 < r) : IntegrableOn (fun τ => 2 / √π * (1 - erf (τ * r))) (Ioi a) ∧
    ∫ τ in Ioi a, 2 / √π * (1 - erf (τ * r)) = 2 / π * r⁻¹ - Wc a r := by
  refine ftc (fun x _ => Wc_deriv r x) (fun x => mul_nonneg (by positivity) (erfc_nn _))
    (Wc_deriv r a).continuousAt.continuousWithinAt ?_
  --> ⊢ Tendsto (fun x => Wc x r) atTop (𝓝 (2 / π * r⁻¹))
  have t := (tendsto_id (α := ℝ) (x := atTop)).atTop_mul_const hr
  --> t : Tendsto (fun x => id x * r) atTop atTop
  have := ((((erfc_lim 1).div_const r).add (((tendsto_exp_neg_atTop_nhds_zero.comp
    (tendsto_pow_atTop two_ne_zero)).const_sub 1).div_const (√π * r))).const_mul (2 / √π)).comp t
  --> this : Tendsto ((fun x => 2 / √π * (x ^ 1 * (1 - erf x) / r + (1 - ((fun x => rexp (-x)) ∘ fun x => x ^ 2) x) / (√π * r))) ∘ fun x => id x * r) atTop (𝓝 (2 / √π * (0 / r + (1 - 0) / (√π * r))))
  convert this using 2
  --> ⊢ Wc x✝ r = ((fun x => 2 / √π * (x ^ 1 * (1 - erf x) / r + (1 - ((fun x => rexp (-x)) ∘ fun x => x ^ 2) x) / (√π * r))) ∘ fun x => id x * r) x✝
  · simp [Wc]; left; /-> ⊢ x✝ * (1 - erf (x✝ * r)) = x✝ * r * (1 - erf (x✝ * r)) / r -/ field_simp
  --> ⊢ 2 / π * r⁻¹ = 2 / √π * (0 / r + (1 - 0) / (√π * r))
  · simp; field_simp; /-> ⊢ √π ^ 2 = π -/ exact sq_sqrt pi_pos.le

/-! Correlated Gaussians of the relative coordinates. -/

abbrev V3 := Fin 3 → ℝ

/-- The separation of the pair without particle `i`, or the momentum of particle `i`. -/
def rr (i : Fin 3) (x : X) : Space := ![x.2, -x.1, x.1 - x.2] i
/-- Moving particle `i` by `h`. -/
def dd (i : Fin 3) (h : Space) : X := ![(h, 0), (0, h), (-h, -h)] i

@[fun_prop] lemma rr_cont (i : Fin 3) : Continuous (rr i) := by unfold rr; /-> ⊢ Continuous fun x => ![x.2, -x.1, x.1 - x.2] i -/ fin_cases i <;> simp <;> fun_prop
@[fun_prop] lemma dd_cont (i : Fin 3) : Continuous (dd i) := by unfold dd; /-> ⊢ Continuous fun h => ![(h, 0), (0, h), (-h, -h)] i -/ fin_cases i <;> dsimp <;> fun_prop
lemma rr_add (i : Fin 3) (x y : X) : rr i (x + y) = rr i x + rr i y := by fin_cases i <;> simp [rr] <;> abel
lemma rr_neg (i : Fin 3) (x : X) : rr i (-x) = -rr i x := by fin_cases i <;> simp [rr]; /-> ⊢ -x.1 + x.2 = x.2 - x.1 -/ abel
@[simp] lemma rr_zero (i : Fin 3) : rr i 0 = 0 := by fin_cases i <;> simp [rr]
lemma dd_add (i : Fin 3) (x y : Space) : dd i (x + y) = dd i x + dd i y := by fin_cases i <;> simp [dd]; /-> ⊢ -y + -x = -x + -y -/ abel
lemma dd_neg (i : Fin 3) (x : Space) : dd i (-x) = -dd i x := by fin_cases i <;> simp [dd]
lemma dd_norm (i : Fin 3) (x : Space) : ‖dd i x‖ = ‖x‖ := by fin_cases i <;> simp [dd]
lemma rr_dd0 (i : Fin 3) (h : Space) : rr i (dd i h) = 0 := by fin_cases i <;> simp [rr, dd]
lemma rr_dd1 (i : Fin 3) (h : Space) : rr (i + 1) (dd i h) = -h := by fin_cases i <;> simp [rr, dd]
lemma rr_dd2 (i : Fin 3) (h : Space) : rr (i + 2) (dd i h) = h := by fin_cases i <;> simp [rr, dd]
lemma rr_two (i : Fin 3) (x : X) : rr (i + 2) x = -(rr i x + rr (i + 1) x) := by fin_cases i <;> simp [rr] <;> abel
lemma sum_cyc (i : Fin 3) (F : V3) : ∑ l, F l = F i + F (i + 1) + F (i + 2) := by
  fin_cases i <;> simp [Fin.sum_univ_three] <;> ring
lemma cyc (i l : Fin 3) : l = i ∨ l = i + 1 ∨ l = i + 2 := by revert i l; decide

lemma om_cyc (i : Fin 3) (p x : X) : om p x = ⟪rr (i + 1) p, rr i x⟫ - ⟪rr i p, rr (i + 1) x⟫ := by
  fin_cases i <;> simp [om, rr, inner_sub_left, inner_sub_right] <;> ring
lemma om_dd (i : Fin 3) (p x : X) (h : Space) : om p (x + dd i h) = om p x + ⟪rr i p, h⟫ := by
  simp [om_cyc i, rr_add, rr_dd0, rr_dd1, inner_add_right]; /-> ⊢ ⟪rr (i + 1) p, rr i x⟫ - (⟪rr i p, rr (i + 1) x⟫ + -⟪rr i p, h⟫) = ⟪rr (i + 1) p, rr i x⟫ - ⟪rr i p, rr (i + 1) x⟫ + ⟪rr i p, h⟫ -/ ring
@[fun_prop] lemma om_cont (p : X) : Continuous (om p) := by unfold om; /-> ⊢ Continuous fun x => ⟪p.2, x.1⟫ - ⟪p.1, x.2⟫ -/ fun_prop
lemma om_add (p q x : X) : om (p + q) x = om p x + om q x := by simp [om, inner_add_left]; /-> ⊢ ⟪p.2, x.1⟫ + ⟪q.2, x.1⟫ - (⟪p.1, x.2⟫ + ⟪q.1, x.2⟫) = ⟪p.2, x.1⟫ - ⟪p.1, x.2⟫ + (⟪q.2, x.1⟫ - ⟪q.1, x.2⟫) -/ ring
lemma om_neg (p x : X) : om (-p) x = -om p x := by simp [om]; /-> ⊢ -⟪p.2, x.1⟫ + ⟪p.1, x.2⟫ = ⟪p.1, x.2⟫ - ⟪p.2, x.1⟫ -/ ring
lemma om_neg' (p x : X) : om p (-x) = -om p x := by simp [om]; ring
@[simp] lemma om_zero (x : X) : om 0 x = 0 := by simp [om]

lemma shear_mp {A B : Type} [MeasureSpace A] [SFinite (volume : Measure A)] [NormedAddCommGroup B] [MeasureSpace B]
    [BorelSpace B] [SecondCountableTopology B] [SFinite (volume : Measure B)] [(volume : Measure B).IsAddRightInvariant]
    (f : A → B) (hf : Measurable f) : MeasurePreserving fun z : A × B => (z.1, z.2 + f z.1) :=
  (MeasurePreserving.id (volume : Measure A)).skew_product (g := fun a b => b + f a) (by fun_prop)
    (ae_of_all _ fun a => map_add_right_eq_self _ _)

lemma int_mp {A B F : Type} [MeasurableSpace A] [MeasurableSpace B] [NormedAddCommGroup F] [NormedSpace ℝ F]
    {μ : Measure A} {ν : Measure B} {e : A → B} (h : MeasurePreserving e μ ν) (f : B → F) (hf : AEStronglyMeasurable f ν) :
    ∫ x, f (e x) ∂μ = ∫ y, f y ∂ν := by
  rw [← integral_map h.aemeasurable (by rwa [h.map_eq]), h.map_eq]

lemma jac_mp (i : Fin 3) (t : ℝ) : MeasurePreserving fun x : X => (rr i x, rr (i + 1) x + t • rr i x) := by
  have s := fun t : ℝ => shear_mp (fun u : Space => t • u) (by fun_prop)
  --> s : ∀ (t : ℝ), MeasurePreserving (fun z => (z.1, z.2 + t • z.1)) volume volume
  have h0 : MeasurePreserving fun x : X => (rr 0 x, rr (0 + 1) x) :=
    ((MeasurePreserving.id (volume : Measure Space)).prod (Measure.measurePreserving_neg (volume : Measure Space))).comp
      Measure.measurePreserving_swap
  have n : ∀ i, (MeasurePreserving fun x : X => (rr i x, rr (i + 1) x)) →
      MeasurePreserving fun x : X => (rr (i + 1) x, rr (i + 1 + 1) x) := fun i h => by
    --> h : MeasurePreserving (fun x => (rr i x, rr (i + 1) x)) volume volume
    --> ⊢ MeasurePreserving (fun x => (rr (i + 1) x, rr (i + 1 + 1) x)) volume volume
    convert ((s (-1)).comp h0).comp h using 2 with x
    --> x : X
    --> ⊢ (rr (i + 1) x, rr (i + 1 + 1) x) = (((fun z => (z.1, z.2 + -1 • z.1)) ∘ fun x => (rr 0 x, rr (0 + 1) x)) ∘ fun x => (rr i x, rr (i + 1) x)) x
    refine Prod.ext rfl ?_
    --> ⊢ (rr (i + 1) x, rr (i + 1 + 1) x).2 = (… x).2
    show rr (i + 1 + 1) x = -rr i x + (-1 : ℝ) • rr (i + 1) x
    rw [show i + 1 + 1 = i + 2 from add_assoc _ _ _, rr_two]; /-> ⊢ -(rr i x + rr (i + 1) x) = -rr i x + -1 • rr (i + 1) x -/ module
  refine (s t).comp (f := fun x : X => (rr i x, rr (i + 1) x)) ?_
  --> ⊢ MeasurePreserving (fun x => (rr i x, rr (i + 1) x)) volume volume
  fin_cases i
  --> ⊢ MeasurePreserving (fun x => (rr ((fun i => i) ⟨0, ⋯⟩) x, rr ((fun i => i) ⟨0, ⋯⟩ + 1) x)) volume volume
  exacts [h0, n _ h0, n _ (n _ h0)]

lemma rr_ae (i : Fin 3) : ∀ᵐ x : X, rr i x ≠ 0 :=
  (Measure.quasiMeasurePreserving_fst.comp (jac_mp i 0).quasiMeasurePreserving).ae (Measure.ae_ne volume (0 : Space))

def qf (a : V3) (x y : X) : ℝ := ∑ l, a l * ⟪rr l x, rr l y⟫
def gs (a : V3) (x : X) : ℝ := exp (-qf a x x)
def det (a : V3) : ℝ := a 0 * a 1 + a 1 * a 2 + a 2 * a 0
def bb (a : V3) (i : Fin 3) : ℝ := a (i + 1) + a (i + 2)
def PD (a : V3) : Prop := 0 < det a ∧ ∀ i, 0 < bb a i

@[fun_prop] lemma gs_cont (a : V3) : Continuous (gs a) := by unfold gs qf; /-> ⊢ Continuous fun x => rexp (-∑ l, a l * ⟪rr l x, rr l x⟫) -/ fun_prop
lemma gs_pos (a : V3) (x : X) : 0 < gs a x := exp_pos _
lemma qf_add (a b : V3) (x y : X) : qf (a + b) x y = qf a x y + qf b x y := by simp [qf, add_mul, Finset.sum_add_distrib]
lemma gs_add (a b : V3) (x : X) : gs (a + b) x = gs a x * gs b x := by simp only [gs, qf_add, neg_add, exp_add]
lemma gs_neg (a : V3) (x : X) : gs a (-x) = gs a x := by simp [gs, qf, rr_neg]
lemma det_cyc (i : Fin 3) (a : V3) : det a = a i * bb a i + a (i + 1) * a (i + 2) := by
  fin_cases i <;> simp [det, bb] <;> ring

lemma PD.of {a : V3} (i : Fin 3) (h : 0 < det a) (k : 0 < bb a i) : PD a := by
  refine ⟨h, fun l => pos_of_mul_pos_right (a := bb a i) ?_ k.le⟩
  --> l : Fin 3  ⊢ 0 < bb a i * bb a l
  fin_cases i <;> fin_cases l <;> simp [det, bb, -mul_self_pos] at * <;> nlinarith [sq_nonneg (a 0), sq_nonneg (a 1), sq_nonneg (a 2)]

lemma PD.pos {a : V3} (h : ∀ l, 0 < a l) : PD a := by
  have := h 0; have := h 1; have := h 2
  --> this✝¹ : 0 < a 0;  this✝ : 0 < a 1;  this : 0 < a 2
  exact ⟨by unfold det; positivity, fun i => add_pos (h _) (h _)⟩

lemma qf_jac {a : V3} (i : Fin 3) (h : 0 < bb a i) (x : X) : qf a x x =
    det a / bb a i * ‖rr i x‖ ^ 2 + bb a i * ‖rr (i + 1) x + (a (i + 2) / bb a i) • rr i x‖ ^ 2 := by
  simp only [qf, sum_cyc i, det_cyc i, rr_two, ← real_inner_self_eq_norm_sq, inner_neg_neg, inner_add_left, inner_add_right,
    real_inner_smul_left, real_inner_smul_right]
  field_simp; unfold bb; ring

lemma PD.nn {a : V3} (h : PD a) (x : X) : 0 ≤ qf a x x := by
  have := h.1; have := h.2 0
  --> this✝ : 0 < det a;  this : 0 < bb a 0
  rw [qf_jac 0 this]; /-> ⊢ 0 ≤ det a / bb a 0 * ‖rr 0 x‖ ^ 2 + bb a 0 * ‖rr (0 + 1) x + (a (0 + 2) / bb a 0) • rr 0 x‖ ^ 2 -/ positivity

lemma gs_jac {a : V3} (i : Fin 3) (h : 0 < bb a i) (x : X) : gs a x =
    exp (-(det a / bb a i) * ‖rr i x‖ ^ 2) * exp (-bb a i * ‖rr (i + 1) x + (a (i + 2) / bb a i) • rr i x‖ ^ 2) := by
  rw [gs, qf_jac i h, ← exp_add]; congr 1; /-> ⊢ -(det a / bb a i * ‖rr i x‖ ^ 2 + bb a i * …) = -(det a / bb a i) * ‖rr i x‖ ^ 2 + -bb a i * ‖rr (i + 1) x + (a (i + 2) / bb a i) • rr i x‖ ^ 2 -/ ring

def Jw (W : ℝ → ℝ) (u : ℝ) : ℝ := ∫ r in Ioi 0, r ^ 2 * (W r * exp (-u * r ^ 2))
def Tame (W : ℝ → ℝ) : Prop := Measurable W ∧ ∀ u, 0 < u → IntegrableOn (fun r => r ^ 2 * (W r * exp (-u * r ^ 2))) (Ioi 0)
def Kx (W : ℝ → ℝ) (i : Fin 3) (a : V3) : ℝ := 4 * π * c3 (bb a i) * Jw W (det a / bb a i)

lemma Tame.gauss {W : ℝ → ℝ} (t : Tame W) (i : Fin 3) {a : V3} (h : PD a) :
    Integrable (fun x => W ‖rr i x‖ * gs a x) ∧ ∫ x, W ‖rr i x‖ * gs a x = Kx W i a := by
  have i1 := (integrable_fun_norm_addHaar (volume : Measure Space) (f := fun r => W r * exp (-(det a / bb a i) * r ^ 2))).2
    (by simpa using t.2 _ (div_pos h.1 (h.2 i)))
  --> i1 : Integrable (fun x => W ‖x‖ * rexp (-(det a / bb a i) * ‖x‖ ^ 2)) volume
  have i2 := i1.mul_prod (gaussI (h.2 i))
  --> i2 : Integrable (fun z => W ‖z.1‖ * rexp (-(det a / bb a i) * ‖z.1‖ ^ 2) * rexp (-bb a i * ‖z.2‖ ^ 2)) (volume.prod volume)
  have m := jac_mp i (a (i + 2) / bb a i)
  --> m : MeasurePreserving (fun x => (rr i x, rr (i + 1) x + (a (i + 2) / bb a i) • rr i x)) volume volume
  simp only [gs_jac i (h.2 i), ← mul_assoc]
  --> ⊢ Integrable (fun x => W ‖rr i x‖ * rexp (-(det a / bb a i) * ‖rr i x‖ ^ 2) * rexp (-bb a i * ‖rr (i + 1) x + (a (i + 2) / bb a i) • rr i x‖ ^ 2)) volume ∧ ∫ (x : X), W ‖rr i x‖ * rexp (-(det a / bb a i) * ‖rr i x‖ ^ 2) * rexp (-bb a i * ‖rr (i + 1) x + (a (i + 2) / bb a i) • rr i x‖ ^ 2) = Kx W i a
  refine ⟨m.integrable_comp_of_integrable i2, (int_mp m _ i2.1).trans ?_⟩
  --> ⊢ ∫ (y : Space × Space), W ‖y.1‖ * rexp (-(det a / bb a i) * ‖y.1‖ ^ 2) * rexp (-bb a i * ‖y.2‖ ^ 2) ∂volume = Kx W i a
  rw [Measure.volume_eq_prod, integral_prod_mul (fun u : Space => W ‖u‖ * exp (-(det a / bb a i) * ‖u‖ ^ 2))
    (fun v : Space => exp (-bb a i * ‖v‖ ^ 2)), gauss0 (h.2 i),
    integral_fun_norm_addHaar (volume : Measure Space) (fun r => W r * exp (-(det a / bb a i) * r ^ 2))]
  --> ⊢ (Module.finrank ℝ Space • volume.real (Metric.ball 0 1) • ∫ (y : ℝ) in Ioi 0, y ^ (Module.finrank ℝ Space - 1) • (W y * rexp (-(det a / bb a i) * y ^ 2))) * c3 (bb a i) = Kx W i a
  simp [Kx, Jw, Measure.real]
  --> ⊢ 3 * ((ENNReal.ofReal (π * 4 / 3)).toReal * ∫ (y : ℝ) in Ioi 0, y ^ 2 * (W y * rexp (-(det a / bb a i * y ^ 2)))) * c3 (bb a i) = 4 * π * c3 (bb a i) * ∫ (y : ℝ) in Ioi 0, y ^ 2 * (W y * rexp (-(det a / bb a i * y ^ 2)))
  rw [ENNReal.toReal_ofReal (by positivity)]; /-> ⊢ 3 * (π * 4 / 3 * …) * c3 (bb a i) = … -/ ring

def Zg (a : V3) : ℝ := π ^ 3 / (det a * √(det a))
def dual (a : V3) : V3 := fun l => a l / (4 * det a)

lemma Zg_pos {a : V3} (h : PD a) : 0 < Zg a := by have := h.1; unfold Zg; /-> this : 0 < det a  ⊢ 0 < π ^ 3 / (det a * √(det a)) -/ positivity

lemma c3_mul {a : V3} (h : PD a) (i : Fin 3) : c3 (det a / bb a i) * c3 (bb a i) = Zg a := by
  have := h.1; have := h.2 i
  --> this✝ : 0 < det a;  this : 0 < bb a i
  rw [c3, c3, ← mul_pow, ← sqrt_mul (by positivity), show π / (det a / bb a i) * (π / bb a i) = π ^ 2 / det a by field_simp,
    sqrt_div (sq_nonneg _), sqrt_sq pi_pos.le, div_pow, pow_succ (√_), sq_sqrt h.1.le, Zg]

lemma FT_gs {a : V3} (h : PD a) (p : X) : FT om (gs a) p = (Zg a * gs (dual a) p : ℝ) := by
  obtain ⟨i⟩ : Nonempty (Fin 3) := inferInstance
  have h1 := h.1; have h2 := h.2 i
  --> h1 : 0 < det a;  h2 : 0 < bb a i
  let F := fun (b : ℝ) (w v : Space) => Complex.exp (-Complex.I * (⟪w, v⟫ : ℝ)) * (exp (-b * ‖v‖ ^ 2) : ℝ)
  have := int_mp (jac_mp i (a (i + 2) / bb a i)) (fun z : X => F (det a / bb a i) (rr (i + 1) p + (a (i + 2) / bb a i) • rr i p) z.1 *
    F (bb a i) (-rr i p) z.2) (Continuous.aestronglyMeasurable (by fun_prop))
  --> this : ∫ (x : X), F (det a / bb a i) (rr (i + 1) p + (a (i + 2) / bb a i) • rr i p) (rr i x, rr (i + 1) x + (a (i + 2) / bb a i) • rr i x).1 * F (bb a i) (-rr i p) (rr i x, rr (i + 1) x + (a (i + 2) / bb a i) • rr i x).2 ∂volume = ∫ (y : Space × Space), F (det a / bb a i) (rr (i + 1) p + (a (i + 2) / bb a i) • rr i p) y.1 * F (bb a i) (-rr i p) y.2 ∂volume
  refine Eq.trans ?_ (this.trans ?_)
  --> ⊢ FT om (gs a) p = ∫ (x : X), F (det a / bb a i) (rr (i + 1) p + (a (i + 2) / bb a i) • rr i p) (rr i x, rr (i + 1) x + (a (i + 2) / bb a i) • rr i x).1 * F (bb a i) (-rr i p) (rr i x, rr (i + 1) x + (a (i + 2) / bb a i) • rr i x).2 ∂volume
  · unfold FT; congr 1; ext x
    --> x : X  ⊢ Complex.exp (-Complex.I * ↑(om p x)) * ↑(gs a x) = …
    simp only [F]
    --> ⊢ … = Complex.exp (-Complex.I * ↑⟪rr (i + 1) p + (a (i + 2) / bb a i) • rr i p, rr i x⟫) * ↑(rexp (-(det a / bb a i) * ‖rr i x‖ ^ 2)) * (Complex.exp (-Complex.I * ↑⟪-rr i p, …⟫) * ↑(rexp (-bb a i * ‖…‖ ^ 2)))
    rw [mul_mul_mul_comm, ← Complex.exp_add, ← mul_add, ← Complex.ofReal_add, ← Complex.ofReal_mul, gs_jac i h2, om_cyc i]
    --> ⊢ Complex.exp (-Complex.I * ↑(⟪rr (i + 1) p, rr i x⟫ - ⟪rr i p, rr (i + 1) x⟫)) * ↑(rexp (-(det a / bb a i) * ‖rr i x‖ ^ 2) * rexp …) = Complex.exp (-Complex.I * ↑(⟪rr (i + 1) p + (a (i + 2) / bb a i) • rr i p, rr i x⟫ + ⟪-rr i p, rr (i + 1) x + (a (i + 2) / bb a i) • rr i x⟫)) * ↑(rexp (-(det a / bb a i) * ‖rr i x‖ ^ 2) * rexp (-bb a i * ‖rr (i + 1) x + (a (i + 2) / bb a i) • rr i x‖ ^ 2))
    congr 4
    --> ⊢ ⟪rr (i + 1) p, rr i x⟫ - ⟪rr i p, rr (i + 1) x⟫ = … + …
    simp only [inner_add_left, inner_add_right, inner_neg_left, real_inner_smul_left, real_inner_smul_right]; /-> ⊢ … = ⟪rr (i + 1) p, rr i x⟫ + a (i + 2) / bb a i * ⟪rr i p, rr i x⟫ + (-⟪rr i p, rr (i + 1) x⟫ + -(a (i + 2) / bb a i * ⟪rr i p, rr i x⟫)) -/ ring
  --> ⊢ ∫ (y : Space × Space), F (det a / bb a i) (rr (i + 1) p + (a (i + 2) / bb a i) • rr i p) y.1 * F (bb a i) (-rr i p) y.2 ∂volume = ↑(Zg a * gs (dual a) p)
  · rw [Measure.volume_eq_prod, integral_prod_mul]
    --> ⊢ (∫ (x : Space), F (det a / bb a i) … x) * ∫ (y : Space), F (bb a i) (-rr i p) y = ↑(Zg a * gs (dual a) p)
    simp only [F]
    --> ⊢ (∫ (x : Space), Complex.exp (-Complex.I * ↑⟪rr (i + 1) p + (a (i + 2) / bb a i) • rr i p, x⟫) * ↑(rexp (-(det a / bb a i) * ‖x‖ ^ 2))) * ∫ (y : Space), Complex.exp (-Complex.I * ↑⟪-rr i p, y⟫) * ↑(rexp (-bb a i * ‖y‖ ^ 2)) = ↑(Zg a * gs (dual a) p)
    rw [gaussF h2, gaussF (div_pos h1 h2), ← Complex.ofReal_mul, mul_mul_mul_comm, c3_mul h, ← exp_add, gs]
    --> ⊢ ↑(Zg a * rexp (-‖…‖ ^ 2 / (4 * (det a / bb a i)) + -‖-rr i p‖ ^ 2 / (4 * bb a i))) = ↑(Zg a * rexp (-qf (dual a) p p))
    congr 3
    --> ⊢ … + -‖-rr i p‖ ^ 2 / (4 * bb a i) = -qf (dual a) p p
    simp only [qf, dual, sum_cyc i, rr_two, ← real_inner_self_eq_norm_sq, inner_neg_neg, inner_add_left, inner_add_right,
      real_inner_smul_left, real_inner_smul_right]
    field_simp; rw [det_cyc i]; unfold bb; ring

lemma gs_total {a : V3} (h : PD a) : ∫ x, gs a x = Zg a := by
  have := FT_gs h 0
  --> this : FT om (gs a) 0 = ↑(Zg a * gs (dual a) 0)
  simp only [FT, om_zero, Complex.ofReal_zero, mul_zero, Complex.exp_zero, one_mul, integral_complex_ofReal, Complex.ofReal_inj] at this
  --> this : ∫ (x : X), gs a x = Zg a * gs (dual a) 0
  rw [this]; /-> ⊢ Zg a * gs (dual a) 0 = Zg a -/ simp [gs, qf]

lemma gs_int {a : V3} (h : PD a) : Integrable (gs a) := .of_integral_ne_zero (by rw [gs_total h]; /-> ⊢ Zg a ≠ 0 -/ exact (Zg_pos h).ne')

lemma qf_shift (a : V3) (i : Fin 3) (x : X) (h : Space) : qf a (x + dd i h) (x + dd i h) =
    qf a x x + 2 * ⟪a (i + 2) • rr (i + 2) x - a (i + 1) • rr (i + 1) x, h⟫ + bb a i * ‖h‖ ^ 2 := by
  simp only [qf, bb, sum_cyc i, rr_add, rr_dd0, rr_dd1, rr_dd2, add_zero, ← real_inner_self_eq_norm_sq, inner_add_left, inner_add_right,
    inner_neg_left, inner_neg_right, inner_sub_left, real_inner_smul_left, real_inner_comm (rr _ x) h, inner_zero_left, inner_zero_right]
  ring

/-- The exponents after Gaussian jumps of particle `i`, of squared length `s`. -/
def sm (a : V3) (i : Fin 3) (s : ℝ) : V3 := fun l =>
  if l = i then a i + s * a (i + 1) * a (i + 2) / (1 + bb a i * s) else a l / (1 + bb a i * s)

lemma gs_smooth {a : V3} (i : Fin 3) (h : 0 ≤ bb a i) (t : ℝ) (x : X) :
    Integrable (fun v => ga v * gs a (x + dd i (t • v))) ∧
    ∫ v, ga v * gs a (x + dd i (t • v)) = √(1 / (1 + bb a i * t ^ 2)) ^ 3 * gs (sm a i (t ^ 2)) x := by
  refine (and_iff_right_of_imp fun e => .of_integral_ne_zero (by rw [e, gs]; positivity)).2 ?_
  --> ⊢ ∫ (v : Space), ga v * gs a (x + dd i (t • v)) = √(1 / (1 + bb a i * t ^ 2)) ^ 3 * gs (sm a i (t ^ 2)) x
  refine Eq.trans ?_ ((ga_exp (b := bb a i * t ^ 2) (by positivity) (qf a x x) t
    (a (i + 2) • rr (i + 2) x - a (i + 1) • rr (i + 1) x)).trans ?_)
  --> ⊢ … = ∫ (h : Space), ga h * rexp (-(qf a x x + 2 * t * ⟪a (i + 2) • rr (i + 2) x - a (i + 1) • rr (i + 1) x, h⟫ + bb a i * t ^ 2 * ‖h‖ ^ 2))
  · congr 1; ext v; rw [gs, qf_shift]; congr 3
    --> v : Space
    --> ⊢ qf a x x + 2 * ⟪…, t • v⟫ + bb a i * ‖t • v‖ ^ 2 = qf a x x + 2 * t * ⟪a (i + 2) • rr (i + 2) x - a (i + 1) • rr (i + 1) x, v⟫ + bb a i * t ^ 2 * ‖v‖ ^ 2
    simp only [real_inner_smul_right, norm_smul, mul_pow, Real.norm_eq_abs, sq_abs]; /-> ⊢ qf a x x + 2 * (t * …) + bb a i * (t ^ 2 * ‖v‖ ^ 2) = qf a x x + 2 * t * ⟪a (i + 2) • rr (i + 2) x - a (i + 1) • rr (i + 1) x, v⟫ + bb a i * t ^ 2 * ‖v‖ ^ 2 -/ ring
  --> ⊢ √(1 / (1 + bb a i * t ^ 2)) ^ 3 * rexp (-qf a x x + t ^ 2 * ‖a (i + 2) • rr (i + 2) x - a (i + 1) • rr (i + 1) x‖ ^ 2 / (1 + bb a i * t ^ 2)) = …
  · rw [gs]; congr 2
    --> ⊢ -qf a x x + … = -qf (sm a i (t ^ 2)) x x
    simp only [qf, sm, sum_cyc i, rr_two, ← real_inner_self_eq_norm_sq, inner_add_left, inner_add_right, inner_neg_left, inner_neg_right,
      inner_sub_left, inner_sub_right, real_inner_smul_left, real_inner_smul_right, if_true, add_eq_left, Fin.reduceEq, if_false]
    field_simp; unfold bb; ring

/-! Radial integrals. -/

def Mo (n : ℕ) (u : ℝ) : ℝ := ∫ r in Ioi (0 : ℝ), r ^ n * exp (-u * r ^ 2)

lemma Mo_int (n : ℕ) {u : ℝ} (h : 0 < u) : IntegrableOn (fun r : ℝ => r ^ n * exp (-u * r ^ 2)) (Ioi 0) := by
  simpa using integrableOn_rpow_mul_exp_neg_mul_sq h (s := n) (by linarith [n.cast_nonneg (α := ℝ)])

lemma Mo_eq (n : ℕ) {u : ℝ} (h : 0 < u) : Mo n u = Gamma ((n + 1) / 2) / 2 / √u ^ (n + 1) := by
  have := integral_rpow_mul_exp_neg_mul_rpow (p := 2) (q := n) two_pos (by linarith [n.cast_nonneg (α := ℝ)]) h
  --> this : ∫ (x : ℝ) in Ioi 0, x ^ ↑n * rexp (-u * x ^ 2) = u ^ (-(↑n + 1) / 2) * (1 / 2) * Gamma ((↑n + 1) / 2)
  simp only [rpow_natCast, rpow_two] at this
  --> this : ∫ (x : ℝ) in Ioi 0, x ^ n * rexp (-u * x ^ 2) = u ^ (-(↑n + 1) / 2) * (1 / 2) * Gamma ((↑n + 1) / 2)
  rw [Mo, this, sqrt_eq_rpow, ← rpow_natCast, ← rpow_mul h.le, neg_div, rpow_neg h.le]
  --> ⊢ (u ^ ((↑n + 1) / 2))⁻¹ * (1 / 2) * Gamma ((↑n + 1) / 2) = Gamma ((↑n + 1) / 2) / 2 / u ^ (1 / 2 * ↑(n + 1))
  push_cast; /-> ⊢ (u ^ ((↑n + 1) / 2))⁻¹ * (1 / 2) * Gamma ((↑n + 1) / 2) = Gamma ((↑n + 1) / 2) / 2 / u ^ (1 / 2 * (↑n + 1)) -/ ring_nf

lemma Gamma_32 : Gamma (3 / 2) = √π / 2 := by
  rw [show (3 / 2 : ℝ) = 1 / 2 + 1 by norm_num, Gamma_add_one (by norm_num), Gamma_one_half_eq]; /-> ⊢ 1 / 2 * √π = √π / 2 -/ ring

lemma Tame.pow {W : ℝ → ℝ} (n : ℕ) (m : Measurable W) (h : ∀ r, 0 < r → r ^ 2 * W r = r ^ n) :
    Tame W ∧ ∀ u, Jw W u = Mo n u := by
  have e : ∀ u, EqOn (fun r => r ^ 2 * (W r * exp (-u * r ^ 2))) (fun r => r ^ n * exp (-u * r ^ 2)) (Ioi 0) :=
    fun u r hr => by simp only [← mul_assoc, h r hr]
  exact ⟨⟨m, fun u hu => (Mo_int n hu).congr_fun (e u).symm measurableSet_Ioi⟩, fun u => setIntegral_congr_fun measurableSet_Ioi (e u)⟩

lemma tame_one : Tame (fun _ => 1) ∧ ∀ u, Jw (fun _ => 1) u = Mo 2 u := Tame.pow 2 (by fun_prop) fun r _ => by ring
lemma tame_id : Tame (fun r => r) ∧ ∀ u, Jw (fun r => r) u = Mo 3 u := Tame.pow 3 (by fun_prop) fun r _ => by ring
lemma tame_inv : Tame (fun r => r⁻¹) ∧ ∀ u, Jw (fun r => r⁻¹) u = Mo 1 u := Tame.pow 1 (by fun_prop) fun r _ => by field_simp
lemma tame_sq : Tame (fun r => r ^ 2) ∧ ∀ u, Jw (fun r => r ^ 2) u = Mo 4 u := Tame.pow 4 (by fun_prop) fun r _ => by ring
lemma tame_isq : Tame (fun r => (r ^ 2)⁻¹) ∧ ∀ u, Jw (fun r => (r ^ 2)⁻¹) u = Mo 0 u :=
  Tame.pow 0 (by fun_prop) fun r _ => by field_simp

lemma Tame.addc {W : ℝ → ℝ} (t : Tame W) (c : ℝ) :
    Tame (fun r => W r + c) ∧ ∀ u, 0 < u → Jw (fun r => W r + c) u = Jw W u + c * Mo 2 u := by
  have e : ∀ u r : ℝ, r ^ 2 * ((W r + c) * exp (-u * r ^ 2)) = r ^ 2 * (W r * exp (-u * r ^ 2)) + c * (r ^ 2 * exp (-u * r ^ 2)) :=
    fun u r => by ring
  simp only [Tame, Jw, e]
  --> ⊢ ((Measurable fun r => W r + c) ∧ ∀ (u : ℝ), 0 < u → IntegrableOn (fun r => r ^ 2 * (W r * rexp (-u * r ^ 2)) + c * (r ^ 2 * rexp (-u * r ^ 2))) (Ioi 0) volume) ∧ ∀ (u : ℝ), 0 < u → ∫ (r : ℝ) in Ioi 0, r ^ 2 * (W r * rexp (-u * r ^ 2)) + c * (r ^ 2 * rexp (-u * r ^ 2)) = (∫ (r : ℝ) in Ioi 0, r ^ 2 * (W r * rexp (-u * r ^ 2))) + c * Mo 2 u
  exact ⟨⟨t.1.add_const c, fun u h => (t.2 u h).add ((Mo_int 2 h).const_mul c)⟩, fun u h => by
    --> u : ℝ;  h : 0 < u
    rw [integral_add (t.2 u h) ((Mo_int 2 h).const_mul c), integral_const_mul, Mo]⟩

lemma Tame.mono {W U : ℝ → ℝ} (t : Tame U) (m : Measurable W) (h : ∀ r, 0 < r → 0 ≤ W r ∧ W r ≤ U r) : Tame W :=
  ⟨m, fun u hu => Integrable.mono' (t.2 u hu) (Measurable.aestronglyMeasurable (by fun_prop))
    (ae_restrict_of_forall_mem measurableSet_Ioi fun r hr => by
      --> ⊢ ‖r ^ 2 * (W r * rexp (-u * r ^ 2))‖ ≤ r ^ 2 * (U r * rexp (-u * r ^ 2))
      obtain ⟨_, _⟩ := h r hr
      --> left✝ : 0 ≤ W r;  right✝ : W r ≤ U r
      rw [norm_of_nonneg (by positivity)]; /-> ⊢ r ^ 2 * (W r * rexp (-u * r ^ 2)) ≤ r ^ 2 * (U r * rexp (-u * r ^ 2)) -/ gcongr)⟩

lemma le_Tm (m p : ℝ) : p ≤ Tm m p := le_sqrt_of_sq_le (by nlinarith)
@[fun_prop] lemma Tm_cont (m : ℝ) : Continuous (Tm m) := by unfold Tm; /-> ⊢ Continuous fun p => √(p ^ 2 + m ^ 2) -/ fun_prop

lemma tame_Tm (m : ℝ) : Tame (Tm m) := (tame_id.1.addc |m|).1.mono (by fun_prop) fun r hr =>
  ⟨sqrt_nonneg _, sqrt_le_iff.2 ⟨by positivity, by nlinarith [abs_nonneg m, sq_abs m]⟩⟩

lemma tame_Tinv (m : ℝ) : Tame fun r => (Tm m r)⁻¹ := tame_inv.1.mono (by fun_prop) fun r hr =>
  ⟨inv_nonneg.2 (sqrt_nonneg _), inv_anti₀ hr (le_Tm m r)⟩

lemma Kx_forms {a : V3} (h : PD a) (i : Fin 3) : Kx (fun _ => 1) i a = Zg a ∧
    Kx (fun r => r) i a = 2 * π * √π ^ 3 * (√(bb a i) / (det a * det a)) ∧
    Kx (fun r => r⁻¹) i a = 2 * π * √π ^ 3 * (1 / (√(bb a i) * det a)) := by
  refine ⟨by rw [← (tame_one.1.gauss i h).2, ← gs_total h]; simp, ?_⟩
  --> ⊢ Kx (fun r => r) i a = 2 * π * √π ^ 3 * (√(bb a i) / (det a * det a)) ∧ Kx (fun r => r⁻¹) i a = 2 * π * √π ^ 3 * (1 / (√(bb a i) * det a))
  simp only [Kx, tame_id.2, tame_inv.2, Mo_eq _ (div_pos h.1 (h.2 i)), c3, sqrt_div pi_pos.le, sqrt_div h.1.le]
  --> ⊢ 4 * π * (√π / √(bb a i)) ^ 3 * (Gamma ((↑3 + 1) / 2) / 2 / (√(det a) / √(bb a i)) ^ (3 + 1)) = … ∧ 4 * π * (√π / √(bb a i)) ^ 3 * (Gamma ((↑1 + 1) / 2) / 2 / (√(det a) / √(bb a i)) ^ (1 + 1)) = …
  obtain ⟨s, hs, e⟩ : ∃ s, 0 < s ∧ det a = s ^ 2 := ⟨_, sqrt_pos.2 h.1, (sq_sqrt h.1.le).symm⟩
  have := h.2 i
  --> this : 0 < bb a i
  rw [e, sqrt_sq hs.le]
  --> ⊢ 4 * π * (√π / √(bb a i)) ^ 3 * (Gamma ((↑3 + 1) / 2) / 2 / (s / √(bb a i)) ^ (3 + 1)) = 2 * π * √π ^ 3 * (√(bb a i) / (s ^ 2 * s ^ 2)) ∧ 4 * π * (√π / √(bb a i)) ^ 3 * (Gamma ((↑1 + 1) / 2) / 2 / (s / √(bb a i)) ^ (1 + 1)) = 2 * π * √π ^ 3 * (1 / (√(bb a i) * s ^ 2))
  norm_num
  --> ⊢ 4 * π * (√π / √(bb a i)) ^ 3 * (1 / 2 / (s / √(bb a i)) ^ 4) = … ∧ 4 * π * (√π / √(bb a i)) ^ 3 * (1 / 2 / (s / √(bb a i)) ^ 2) = 2 * π * √π ^ 3 * ((s ^ 2)⁻¹ * (√(bb a i))⁻¹)
  constructor <;> field_simp <;> ring

/-! Sums of Gaussians. -/

def GS (n : ℕ) (c : ℕ → ℝ) (a : ℕ → V3) (x : X) : ℝ := ∑ j ∈ Finset.range n, c j * gs (a j) x
def Pos (n : ℕ) (a : ℕ → V3) : Prop := ∀ j ∈ Finset.range n, ∀ l, 0 < a j l
def Fm (K : V3 → ℝ) (n : ℕ) (c e : ℕ → ℝ) (a : ℕ → V3) : ℝ :=
  ∑ j ∈ Finset.range n, ∑ l ∈ Finset.range n, c j * e l * K (a j + a l)

@[fun_prop] lemma GS_cont (n : ℕ) (c : ℕ → ℝ) (a : ℕ → V3) : Continuous (GS n c a) := by unfold GS; /-> ⊢ Continuous fun x => ∑ j ∈ Finset.range n, c j * gs (a j) x -/ fun_prop

lemma Pos.pd {n : ℕ} {a : ℕ → V3} (h : Pos n a) {j l : ℕ} (hj : j ∈ Finset.range n) (hl : l ∈ Finset.range n) :
    PD (a j + a l) := .pos fun k => add_pos (h j hj k) (h l hl k)

lemma Pos.dual {n : ℕ} {a : ℕ → V3} (h : Pos n a) : Pos n fun j => dual (a j) := fun j hj l =>
  div_pos (h j hj l) (mul_pos four_pos (PD.pos (h j hj)).1)

lemma Tame.form {W : ℝ → ℝ} (t : Tame W) (i : Fin 3) {n : ℕ} {a : ℕ → V3} (h : Pos n a) (c e : ℕ → ℝ) :
    Integrable (fun x => W ‖rr i x‖ * (GS n c a x * GS n e a x)) ∧
    ∫ x, W ‖rr i x‖ * (GS n c a x * GS n e a x) = Fm (Kx W i) n c e a := by
  have : ∀ x, W ‖rr i x‖ * (GS n c a x * GS n e a x) =
      ∑ j ∈ Finset.range n, ∑ l ∈ Finset.range n, c j * e l * (W ‖rr i x‖ * gs (a j + a l) x) := fun x => by
    --> x : X  ⊢ … = ∑ j ∈ Finset.range n, ∑ l ∈ Finset.range n, c j * e l * (W ‖rr i x‖ * gs (a j + a l) x)
    rw [GS, GS, Finset.sum_mul_sum]
    --> ⊢ W ‖rr i x‖ * ∑ i ∈ Finset.range n, ∑ j ∈ Finset.range n, c i * gs (a i) x * (e j * gs (a j) x) = …
    simp only [Finset.mul_sum, gs_add]
    --> ⊢ ∑ x_1 ∈ Finset.range n, ∑ i_1 ∈ Finset.range n, W ‖rr i x‖ * (c x_1 * gs (a x_1) x * (e i_1 * gs (a i_1) x)) = ∑ x_1 ∈ Finset.range n, ∑ x_2 ∈ Finset.range n, c x_1 * e x_2 * (W ‖rr i x‖ * (gs (a x_1) x * gs (a x_2) x))
    exact Finset.sum_congr rfl fun _ _ => Finset.sum_congr rfl fun _ _ => by ring
  simp only [this]
  --> ⊢ Integrable (fun x => ∑ j ∈ Finset.range n, ∑ l ∈ Finset.range n, c j * e l * (W ‖rr i x‖ * gs (a j + a l) x)) volume ∧ ∫ (x : X), ∑ j ∈ Finset.range n, ∑ l ∈ Finset.range n, c j * e l * (W ‖rr i x‖ * gs (a j + a l) x) = Fm (Kx W i) n c e a
  have i1 := fun j hj l hl => (t.gauss i (h.pd (j := j) (l := l) hj hl)).1.const_mul (c j * e l)
  --> i1 : ∀ j ∈ Finset.range n, ∀ l ∈ Finset.range n, Integrable (fun x => c j * e l * (W ‖rr i x‖ * gs (a j + a l) x)) volume
  have i2 := fun j hj => integrable_finsetSum _ (i1 j hj)
  --> i2 : ∀ j ∈ Finset.range n, Integrable (fun a_1 => ∑ i_1 ∈ Finset.range n, c j * e i_1 * (W ‖rr i a_1‖ * gs (a j + a i_1) a_1)) volume
  refine ⟨integrable_finsetSum _ i2, ?_⟩
  --> ⊢ ∫ (x : X), ∑ j ∈ Finset.range n, ∑ l ∈ Finset.range n, c j * e l * (W ‖rr i x‖ * gs (a j + a l) x) = Fm (Kx W i) n c e a
  rw [integral_finsetSum _ i2]
  --> ⊢ ∑ i_1 ∈ Finset.range n, ∫ (a_1 : X), ∑ i_2 ∈ Finset.range n, c i_1 * e i_2 * (W ‖rr i a_1‖ * gs (a i_1 + a i_2) a_1) = Fm (Kx W i) n c e a
  refine Finset.sum_congr rfl fun j hj => ?_
  --> j : ℕ;  hj : j ∈ Finset.range n
  --> ⊢ ∫ (a_1 : X), ∑ i_1 ∈ Finset.range n, c j * e i_1 * (W ‖rr i a_1‖ * gs (a j + a i_1) a_1) = ∑ l ∈ Finset.range n, c j * e l * Kx W i (a j + a l)
  rw [integral_finsetSum _ (i1 j hj)]
  --> ⊢ ∑ i_1 ∈ Finset.range n, ∫ (a_1 : X), … = …
  exact Finset.sum_congr rfl fun l hl => by rw [integral_const_mul, (t.gauss i (h.pd hj hl)).2]

lemma FT_GS {n : ℕ} {a : ℕ → V3} (h : Pos n a) (c : ℕ → ℝ) (p : X) : FT om (GS n c a) p =
    ((2 * π) ^ 3 * GS n (fun j => c j / (8 * det (a j) * √(det (a j)))) (fun j => dual (a j)) p : ℝ) := by
  simp only [FT, GS, Finset.mul_sum, Complex.ofReal_sum]
  --> ⊢ ∫ (x : X), ∑ i ∈ Finset.range n, Complex.exp (-Complex.I * ↑(om p x)) * ↑(c i * gs (a i) x) = ∑ i ∈ Finset.range n, ↑((2 * π) ^ 3 * (c i / (8 * det (a i) * √(det (a i))) * gs (dual (a i)) p))
  rw [integral_finsetSum _ fun j hj => FT_int (om_cont p) ((gs_int (.pos (h j hj))).const_mul _)]
  --> ⊢ ∑ i ∈ Finset.range n, ∫ (a_1 : X), Complex.exp (-Complex.I * ↑(om p a_1)) * ↑(c i * gs (a i) a_1) = …
  refine Finset.sum_congr rfl fun j hj => ?_
  --> j : ℕ;  hj : j ∈ Finset.range n
  --> ⊢ ∫ (a_1 : X), … * ↑(c j * gs (a j) a_1) = ↑((2 * π) ^ 3 * (c j / (8 * det (a j) * √(det (a j))) * gs (dual (a j)) p))
  have := FT_gs (.pos (h j hj)) p
  --> this : FT om (gs (a j)) p = ↑(Zg (a j) * gs (dual (a j)) p)
  simp only [FT, Zg] at this
  --> this : ∫ (x : X), Complex.exp (-Complex.I * ↑(om p x)) * ↑(gs (a j) x) = ↑(π ^ 3 / (det (a j) * √(det (a j))) * gs (dual (a j)) p)
  simp only [Complex.ofReal_mul, mul_left_comm (Complex.exp _), integral_const_mul, this]
  --> ⊢ ↑(c j) * (↑(π ^ 3 / (det (a j) * √(det (a j)))) * ↑(gs (dual (a j)) p)) = ↑((2 * π) ^ 3) * (↑(c j / (8 * det (a j) * √(det (a j)))) * ↑(gs (dual (a j)) p))
  push_cast; /-> ⊢ ↑(c j) * (↑π ^ 3 / (↑(det (a j)) * ↑√(det (a j))) * ↑(gs (dual (a j)) p)) = (2 * ↑π) ^ 3 * (↑(c j) / (8 * ↑(det (a j)) * ↑√(det (a j))) * ↑(gs (dual (a j)) p)) -/ ring

/-! The functions on which the forms are used. -/

def Dom (f : X → ℝ) : Prop := Continuous f ∧ ∃ C b : ℝ, 0 ≤ C ∧ 0 < b ∧ ∀ x, |f x| ≤ C * gs (fun _ => b) x

lemma gs_mono {a b : V3} (h : ∀ l, b l ≤ a l) (x : X) : gs a x ≤ gs b x := by
  simp only [gs, qf, real_inner_self_eq_norm_sq]; gcongr; /-> x : Fin 3;  a✝ : x ∈ Finset.univ  ⊢ b x ≤ a x -/ exact h _

lemma gs_le_one {a : V3} (h : ∀ l, 0 ≤ a l) (x : X) : gs a x ≤ 1 := (gs_mono h x).trans (by simp [gs, qf])

section
variable {f g : X → ℝ}

lemma Dom.add (h : Dom f) (k : Dom g) : Dom fun x => f x + g x := by
  obtain ⟨hc, C, b, C0, b0, h⟩ := h
  --> hc : Continuous f;  C b : ℝ;  C0 : 0 ≤ C;  b0 : 0 < b;  h : ∀ (x : X), |f x| ≤ C * gs (fun x => b) x
  obtain ⟨kc, K, e, K0, e0, k⟩ := k
  --> kc : Continuous g;  K e : ℝ;  K0 : 0 ≤ K;  e0 : 0 < e;  k : ∀ (x : X), |g x| ≤ K * gs (fun x => e) x
  refine ⟨hc.add kc, C + K, min b e, by positivity, by positivity, fun x => (abs_add_le _ _).trans ?_⟩
  --> x : X  ⊢ |f x| + |g x| ≤ (C + K) * gs (fun x => min b e) x
  rw [add_mul]
  --> ⊢ |f x| + |g x| ≤ C * gs (fun x => min b e) x + K * gs (fun x => min b e) x
  exact add_le_add ((h x).trans (mul_le_mul_of_nonneg_left (gs_mono (fun _ => min_le_left _ _) x) C0))
    ((k x).trans (mul_le_mul_of_nonneg_left (gs_mono (fun _ => min_le_right _ _) x) K0))

lemma Dom.mul (h : Dom f) (k : Continuous g) {K : ℝ} (l : ∀ x, |g x| ≤ K) : Dom fun x => g x * f x := by
  obtain ⟨hc, C, b, C0, b0, h⟩ := h
  --> hc : Continuous f;  C b : ℝ;  C0 : 0 ≤ C;  b0 : 0 < b;  h : ∀ (x : X), |f x| ≤ C * gs (fun x => b) x
  have := (abs_nonneg _).trans (l 0)
  --> this : 0 ≤ K
  refine ⟨k.mul hc, K * C, b, by positivity, b0, fun x => ?_⟩
  --> x : X  ⊢ |(fun x => g x * f x) x| ≤ K * C * gs (fun x => b) x
  rw [abs_mul, mul_assoc]; gcongr; /-> ⊢ |g x| ≤ K -/ exacts [l x, h x]

lemma Dom.smul (h : Dom f) (c : ℝ) : Dom fun x => c * f x := h.mul continuous_const fun _ => le_rfl

lemma Dom.bdd (h : Dom f) : ∃ C, ∀ x, |f x| ≤ C := by
  obtain ⟨hc, C, b, C0, b0, h⟩ := h
  --> hc : Continuous f;  C b : ℝ;  C0 : 0 ≤ C;  b0 : 0 < b;  h : ∀ (x : X), |f x| ≤ C * gs (fun x => b) x
  exact ⟨C, fun x => (h x).trans (mul_le_of_le_one_right C0 (gs_le_one (fun _ => b0.le) x))⟩

lemma Dom.sq (h : Dom f) : Dom fun x => f x ^ 2 := by
  simpa only [pow_two] using h.mul h.1 h.bdd.choose_spec

lemma Dom.tame (h : Dom f) {W : ℝ → ℝ} (t : Tame W) (i : Fin 3) : Integrable fun x => W ‖rr i x‖ * f x := by
  obtain ⟨hc, C, b, C0, b0, h⟩ := h
  --> hc : Continuous f;  C b : ℝ;  C0 : 0 ≤ C;  b0 : 0 < b;  h : ∀ (x : X), |f x| ≤ C * gs (fun x => b) x
  have := t.1
  --> this : Measurable W
  refine ((t.gauss i (.pos fun _ => b0)).1.norm.const_mul C).mono' (Measurable.aestronglyMeasurable (by fun_prop))
    (ae_of_all _ fun x => ?_)
  --> x : X  ⊢ ‖W ‖rr i x‖ * f x‖ ≤ C * ‖W ‖rr i x‖ * gs (fun x => b) x‖
  rw [norm_mul, norm_mul, mul_left_comm, norm_of_nonneg (gs_pos _ x).le]; gcongr; /-> ⊢ ‖f x‖ ≤ C * gs (fun x => b) x -/ exact h x

lemma Dom.int (h : Dom f) : Integrable f := by simpa using h.tame tame_one.1 0
lemma Dom.l12 (h : Dom f) : L12 f := ⟨h.int, (memLp_two_iff_integrable_sq h.int.1).2 h.sq.int⟩

lemma Dom.compact (hc : Continuous f) (hs : HasCompactSupport f) : Dom f := by
  obtain ⟨C, h⟩ := (hs.mul_right (f' := fun x => (gs (fun _ => 1) x)⁻¹)).exists_bound_of_continuous
    (hc.mul ((gs_cont _).inv₀ fun x => (gs_pos _ x).ne'))
  --> C : ℝ;  h : ∀ (x : X), ‖(f * fun x => (gs (fun x => 1) x)⁻¹) x‖ ≤ C
  refine ⟨hc, C, 1, (norm_nonneg _).trans (h 0), one_pos, fun x => ?_⟩
  --> x : X  ⊢ |f x| ≤ C * gs (fun x => 1) x
  rw [← mul_inv_le_iff₀ (gs_pos _ x)]
  --> ⊢ |f x| * (gs (fun x => 1) x)⁻¹ ≤ C
  simpa [abs_of_pos (gs_pos _ x)] using h x

lemma Pos.dom {n : ℕ} {a : ℕ → V3} (h : Pos n a) (c : ℕ → ℝ) : Dom (GS n c a) := by
  unfold GS
  --> ⊢ Dom fun x => ∑ j ∈ Finset.range n, c j * gs (a j) x
  induction n with
  --> h : Pos 0 a  ⊢ Dom fun x => ∑ j ∈ Finset.range 0, c j * gs (a j) x
  | zero => exact ⟨by fun_prop, 0, 1, by simp⟩
  | succ n ih =>
    --> ih : Pos n a → Dom fun x => ∑ j ∈ Finset.range n, c j * gs (a j) x;  h : Pos (n + 1) a
    --> ⊢ Dom fun x => ∑ j ∈ Finset.range (n + 1), c j * gs (a j) x
    simp only [Finset.sum_range_succ]
    --> ⊢ Dom fun x => ∑ j ∈ Finset.range n, c j * gs (a j) x + c n * gs (a n) x
    obtain ⟨l, hl⟩ := Finite.exists_min (a n)
    --> l : Fin 3;  hl : ∀ (x : Fin 3), a n l ≤ a n x
    refine (ih fun j hj => h j (by simp at *; omega)).add (Dom.smul ⟨gs_cont _, 1, a n l, zero_le_one, h n (by simp) l, fun x => ?_⟩ _)
    --> x : X  ⊢ |gs (a n) x| ≤ 1 * gs (fun x => a n l) x
    simpa [abs_of_pos (gs_pos _ x)] using gs_mono hl x

def den (f : X → ℝ) (p : X) : ℝ := ‖FT om f p‖ ^ 2 / (2 * π) ^ 6

lemma Dom.spec (h : Dom f) (i : Fin 3) : Spec (den f) (rr i) fun v => Dif f (dd i v) :=
  planch6.spec (by positivity) h.l12 om_cont (rr_cont i).measurable _ (om_dd i)

lemma Dom.total (h : Dom f) : ∫ p, den f p = ∫ x, f x ^ 2 := (planch6.sq (by positivity) h.l12).2

def Good (f : X → ℝ) : Prop := Dom f ∧ ∀ i, ∃ C, ∀ v, Dif f (dd i v) ≤ C * ‖v‖ ^ 2

lemma Good.nice (h : Good f) (i : Fin 3) : Nice fun v => Dif f (dd i v) := (h.1.spec i).nice (h.2 i)

lemma Good.comb (h : Good f) (k : Good g) (c : ℝ) : Good fun x => f x + c * g x := by
  have d := h.1.add (k.1.smul c)
  --> d : Dom fun x => f x + c * g x
  refine ⟨d, fun i => ?_⟩
  --> i : Fin 3  ⊢ ∃ C, ∀ (v : Space), Dif (fun x => f x + c * g x) (dd i v) ≤ C * ‖v‖ ^ 2
  obtain ⟨C, hC⟩ := h.2 i
  --> C : ℝ;  hC : ∀ (v : Space), Dif f (dd i v) ≤ C * ‖v‖ ^ 2
  obtain ⟨K, hK⟩ := k.2 i
  --> K : ℝ;  hK : ∀ (v : Space), Dif g (dd i v) ≤ K * ‖v‖ ^ 2
  refine ⟨2 * C + 2 * c ^ 2 * K, fun v => ?_⟩
  --> v : Space  ⊢ Dif (fun x => f x + c * g x) (dd i v) ≤ (2 * C + 2 * c ^ 2 * K) * ‖v‖ ^ 2
  have i1 := (h.1.l12.dif (dd i v)).const_mul 2
  --> i1 : Integrable (fun x => 2 * (f x - f (x + dd i v)) ^ 2) volume
  have i2 := (k.1.l12.dif (dd i v)).const_mul (2 * c ^ 2)
  --> i2 : Integrable (fun x => 2 * c ^ 2 * (g x - g (x + dd i v)) ^ 2) volume
  have := integral_mono (d.l12.dif (dd i v)) (i1.fun_add i2) fun x => by
    --> x : X
    --> ⊢ (f x + c * g x - (f (x + dd i v) + c * g (x + dd i v))) ^ 2 ≤ 2 * (f x - f (x + dd i v)) ^ 2 + 2 * c ^ 2 * (g x - g (x + dd i v)) ^ 2
    dsimp only; nlinarith [sq_nonneg (f x - f (x + dd i v) - c * (g x - g (x + dd i v)))]
  --> this : ∫ (x : X), (f x + c * g x - (f (x + dd i v) + c * g (x + dd i v))) ^ 2 ≤ ∫ (x : X), 2 * (f x - f (x + dd i v)) ^ 2 + 2 * c ^ 2 * (g x - g (x + dd i v)) ^ 2
  rw [integral_add i1 i2, integral_const_mul, integral_const_mul] at this
  --> this : … ≤ (2 * ∫ (a : X), (f a - f (a + dd i v)) ^ 2) + 2 * c ^ 2 * ∫ (a : X), (g a - g (a + dd i v)) ^ 2
  have h1 := hC v; have h2 := mul_le_mul_of_nonneg_left (hK v) (sq_nonneg c)
  --> h1 : Dif f (dd i v) ≤ C * ‖v‖ ^ 2;  h2 : c ^ 2 * Dif g (dd i v) ≤ c ^ 2 * (K * ‖v‖ ^ 2)
  unfold Dif at *; linarith

lemma Pos.good {n : ℕ} {a : ℕ → V3} (h : Pos n a) (c : ℕ → ℝ) : Good (GS n c a) := by
  refine ⟨h.dom c, fun i => ⟨∫ p, ‖rr i p‖ ^ 2 * den (GS n c a) p, fun v => ?_⟩⟩
  --> i : Fin 3;  v : Space
  --> ⊢ Dif (GS n c a) (dd i v) ≤ (∫ (p : X), ‖rr i p‖ ^ 2 * den (GS n c a) p) * ‖v‖ ^ 2
  have s := (h.dom c).spec i
  --> s : Spec (den (GS n c a)) (rr i) fun v => Dif (GS n c a) (dd i v)
  refine (s.eq v).trans_le ?_
  --> ⊢ ∫ (p : X), (1 - cos ⟪rr i p, v⟫) * den (GS n c a) p ≤ (∫ (p : X), ‖rr i p‖ ^ 2 * den (GS n c a) p) * ‖v‖ ^ 2
  rw [← integral_mul_const]
  --> ⊢ … ≤ ∫ (a_1 : X), ‖rr i a_1‖ ^ 2 * den (GS n c a) a_1 * ‖v‖ ^ 2
  refine integral_mono (s.int1 v) (Integrable.mul_const ?_ _) fun p => ?_
  --> ⊢ Integrable (fun a_1 => ‖rr i a_1‖ ^ 2 * den (GS n c a) a_1) volume
  · have : ∀ y : ℝ, ((2 * π) ^ 3 * y) ^ 2 / (2 * π) ^ 6 = y * y := fun y => by field_simp
    simp only [den, FT_GS h, Complex.norm_real, Real.norm_eq_abs, sq_abs, this]
    --> ⊢ Integrable (fun a_1 => ‖rr i a_1‖ ^ 2 * (GS n (fun j => c j / (8 * det (a j) * √(det (a j)))) (fun j => Q.dual (a j)) a_1 * GS n (fun j => c j / (8 * det (a j) * √(det (a j)))) (fun j => Q.dual (a j)) a_1)) volume
    exact (tame_sq.1.form i h.dual _ _).1
  --> p : X  ⊢ (1 - cos ⟪rr i p, v⟫) * den (GS n c a) p ≤ ‖rr i p‖ ^ 2 * den (GS n c a) p * ‖v‖ ^ 2
  · dsimp only
    rw [mul_right_comm]
    --> ⊢ (1 - cos ⟪rr i p, v⟫) * den (GS n c a) p ≤ ‖rr i p‖ ^ 2 * ‖v‖ ^ 2 * den (GS n c a) p
    refine mul_le_mul_of_nonneg_right ?_ (s.nn p)
    --> ⊢ 1 - cos ⟪rr i p, v⟫ ≤ ‖rr i p‖ ^ 2 * ‖v‖ ^ 2
    have := real_inner_mul_inner_self_le (rr i p) v
    --> this : ⟪rr i p, v⟫ * ⟪rr i p, v⟫ ≤ ⟪rr i p, rr i p⟫ * ⟪v, v⟫
    simp only [real_inner_self_eq_norm_sq] at this
    --> this : ⟪rr i p, v⟫ * ⟪rr i p, v⟫ ≤ ‖rr i p‖ ^ 2 * ‖v‖ ^ 2
    nlinarith [one_sub_sq_div_two_le_cos (x := ⟪rr i p, v⟫), sq_nonneg ⟪rr i p, v⟫]
end

/-- The energy in the frame of zero total momentum. -/
def En (m : V3) (σ α : ℝ) (f : X → ℝ) : ℝ :=
  ∑ i, (m i * (∫ x, f x ^ 2) + Kf (m i) 0 (fun v => Dif f (dd i v)) +
    (σ * (∫ x, ‖rr i x‖ * f x ^ 2) - α * ∫ x, ‖rr i x‖⁻¹ * f x ^ 2))

/-! Removing the centre of mass, in both directions. -/

instance : (volume : Measure X).IsNegInvariant := …  -- left out, as it's much like another proof

lemma Dif_lip {E : Type} [NormedAddCommGroup E] [NormedSpace ℝ E] [MeasureSpace E] [BorelSpace E]
    [(volume : Measure E).IsAddRightInvariant] [IsFiniteMeasureOnCompacts (volume : Measure E)] {f : E → ℝ}
    (hd : ContDiff ℝ (⊤ : ℕ∞) f) (hs : HasCompactSupport f) : L12 f ∧ ∃ C, 0 ≤ C ∧ ∀ v, Dif f v ≤ C * min 1 (‖v‖ ^ 2) := by
  have l : L12 f := ⟨hd.continuous.integrable_of_hasCompactSupport hs, hd.continuous.memLp_of_hasCompactSupport hs⟩
  obtain ⟨L, hL⟩ := hd.lipschitzWith_of_hasCompactSupport hs (by simp)
  --> L : NNReal;  hL : LipschitzWith L f
  let I : E → ℝ := (tsupport f).indicator fun _ => 1
  have i : Integrable I := (integrable_indicator_iff (isClosed_tsupport f).measurableSet).2 (integrableOn_const hs.isCompact.measure_lt_top.ne)
  have I0 : ∀ x, 0 ≤ I x := indicator_nonneg fun _ _ => zero_le_one
  have I1 : ∀ x, f x ≠ 0 → I x = 1 := fun x h => indicator_of_mem (subset_tsupport f h) _
  refine ⟨l, max (2 * ∫ x, f x ^ 2) (L ^ 2 * ∫ x, I x), by positivity, fun v => ?_⟩
  --> v : E  ⊢ Dif f v ≤ max (2 * ∫ (x : E), f x ^ 2) (↑L ^ 2 * ∫ (x : E), I x) * min 1 (‖v‖ ^ 2)
  rw [mul_min_of_nonneg _ _ (by positivity), mul_one]
  --> ⊢ Dif f v ≤ min (max (2 * ∫ (x : E), f x ^ 2) (↑L ^ 2 * ∫ (x : E), I x)) (… * ‖v‖ ^ 2)
  refine le_min (le_max_of_le_left ?_) (le_trans ?_ (mul_le_mul_of_nonneg_right (le_max_right _ _) (sq_nonneg _)))
  --> ⊢ Dif f v ≤ 2 * ∫ (x : E), f x ^ 2
  · have := integral_mono (l.dif v) ((l.sq.fun_add (l.shift v).sq).const_mul 2) fun x => by
      --> x : E  ⊢ (f x - f (x + v)) ^ 2 ≤ 2 * (f x ^ 2 + f (x + v) ^ 2)
      dsimp only; nlinarith [sq_nonneg (f x + f (x + v))]
    --> this : ∫ (x : E), (f x - f (x + v)) ^ 2 ≤ ∫ (x : E), 2 * (f x ^ 2 + f (x + v) ^ 2)
    rw [integral_const_mul, integral_add l.sq (l.shift v).sq, integral_add_right_eq_self (fun x => f x ^ 2)] at this
    --> this : ∫ (x : E), (f x - f (x + v)) ^ 2 ≤ 2 * ((∫ (a : E), f a ^ 2) + ∫ (x : E), f x ^ 2)
    unfold Dif; /-> ⊢ (∫ (x : E), (f x - f (x + v)) ^ 2) / 2 ≤ 2 * ∫ (x : E), f x ^ 2 -/ linarith
  --> ⊢ Dif f v ≤ (↑L ^ 2 * ∫ (x : E), I x) * ‖v‖ ^ 2
  have := integral_mono (l.dif v) ((i.fun_add (i.comp_add_right v)).const_mul ((L * ‖v‖) ^ 2)) fun x => by
    --> x : E  ⊢ (f x - f (x + v)) ^ 2 ≤ (↑L * ‖v‖) ^ 2 * (I x + I (x + v))
    have h := hL.dist_le_mul x (x + v)
    --> h : dist (f x) (f (x + v)) ≤ ↑L * dist x (x + v)
    rw [Real.dist_eq, dist_self_add_right] at h
    --> h : |f x - f (x + v)| ≤ ↑L * ‖v‖
    have := I0 x; have := I0 (x + v)
    --> this✝ : 0 ≤ I x;  this : 0 ≤ I (x + v)
    dsimp only
    by_cases z : f x = 0 ∧ f (x + v) = 0
    --> z : f x = 0 ∧ f (x + v) = 0
    · rw [z.1, z.2]; simp; /-> ⊢ 0 ≤ (↑L * ‖v‖) ^ 2 * (I x + I (x + v)) -/ positivity
    --> z : ¬(f x = 0 ∧ f (x + v) = 0)
    · refine (sq_le_sq' (abs_le.1 h).1 (abs_le.1 h).2).trans (le_mul_of_one_le_right (sq_nonneg _) ?_)
      --> ⊢ 1 ≤ I x + I (x + v)
      rcases not_and_or.1 z with z | z <;> linarith [I1 _ z]
  --> this : ∫ (x : E), (f x - f (x + v)) ^ 2 ≤ ∫ (x : E), (↑L * ‖v‖) ^ 2 * (I x + I (x + v))
  rw [integral_const_mul, integral_add i (i.comp_add_right v), integral_add_right_eq_self I] at this
  --> this : ∫ (x : E), (f x - f (x + v)) ^ 2 ≤ (↑L * ‖v‖) ^ 2 * ((∫ (a : E), I a) + ∫ (x : E), I x)
  unfold Dif; /-> ⊢ (∫ (x : E), (f x - f (x + v)) ^ 2) / 2 ≤ (↑L ^ 2 * ∫ (x : E), I x) * ‖v‖ ^ 2 -/ linarith

def cm : (X × Space) ≃L[ℝ] (Fin 3 → Space) := LinearEquiv.toContinuousLinearEquiv
  { toFun := fun z => ![z.1.1 + z.2, z.1.2 + z.2, z.2]
    invFun := fun x => ((x 0 - x 2, x 1 - x 2), x 2)
    map_add' := fun x y => by funext i; /-> i : Fin (Nat.succ 2)  ⊢ ![(x + y).1.1 + (x + y).2, (x + y).1.2 + (x + y).2, (x + y).2] i = (![x.1.1 + x.2, x.1.2 + x.2, x.2] + ![y.1.1 + y.2, y.1.2 + y.2, y.2]) i -/ fin_cases i <;> simp <;> abel
    map_smul' := fun c x => by funext i; /-> i : Fin (Nat.succ 2)  ⊢ ![(c • x).1.1 + (c • x).2, (c • x).1.2 + (c • x).2, (c • x).2] i = ((RingHom.id ℝ) c • ![x.1.1 + x.2, x.1.2 + x.2, x.2]) i -/ fin_cases i <;> simp
    left_inv := fun x => by simp
    right_inv := fun x => by funext i; fin_cases i <;> simp }

lemma cm_apply (z : X × Space) : cm z = ![z.1.1 + z.2, z.1.2 + z.2, z.2] := rfl

lemma cm_mp : MeasurePreserving cm := by
  have := (tri_mp.comp (shear_mp (fun R : Space => ((R, R) : X)) (by fun_prop))).comp
    (Measure.measurePreserving_swap (μ := (volume : Measure X)) (ν := (volume : Measure Space)))
  --> this : MeasurePreserving ((⇑tri ∘ fun z => (z.1, z.2 + (z.1, z.1))) ∘ Prod.swap) (volume.prod volume) volume
  simpa only [Function.comp_def, tri_apply] using! this

lemma cm_int (f : (Fin 3 → Space) → ℝ) : ∫ x, f x = ∫ z, f (cm z) :=
  (cm_mp.integral_comp cm.toHomeomorph.measurableEmbedding f).symm

instance : (volume : Measure (X × Space)).IsAddHaarMeasure := Measure.prod.instIsAddHaarMeasure _ _

def ee (i : Fin 3) (h : Space) : X × Space := (dd i h, if i = 2 then h else 0)
def marg (F : X × Space → ℝ) (x : X) : ℝ := ∫ R, F (x, R) ^ 2
def masses : V3 := ![pairMass, pairMass, thirdMass]

lemma marg_nn (F : X × Space → ℝ) (x : X) : 0 ≤ marg F x := by unfold marg; /-> ⊢ 0 ≤ ∫ (R : Space), F (x, R) ^ 2 -/ positivity

lemma marg_ok {F : X × Space → ℝ} (hc : Continuous F) (hs : HasCompactSupport F) :
    Continuous (marg F) ∧ HasCompactSupport (marg F) ∧ ∀ x, L12 fun R => F (x, R) := by
  have z : ∀ x R, R ∉ Prod.snd '' tsupport F → F (x, R) = 0 := fun x R h =>
    image_eq_zero_of_notMem_tsupport fun k => h ⟨_, k, rfl⟩
  have k := hs.isCompact.image continuous_snd
  --> k : IsCompact (Prod.snd '' tsupport F)
  refine ⟨?_, .intro (hs.isCompact.image continuous_fst) fun x h => ?_, fun x => ?_⟩
  --> ⊢ Continuous (marg F)
  · refine (continuous_parametric_integral_of_continuous (μ := volume) (f := fun x R => F (x, R) ^ 2) (by fun_prop) k).congr fun x => ?_
    --> x : X  ⊢ ∫ (y : Space) in Prod.snd '' tsupport F, F (x, y) ^ 2 = marg F x
    exact setIntegral_eq_integral_of_forall_compl_eq_zero fun R h => by simp [z x R h]
  --> x : X;  h : x ∉ Prod.fst '' tsupport F  ⊢ marg F x = 0
  · have : ∀ R, F (x, R) = 0 := fun R => image_eq_zero_of_notMem_tsupport fun k => h ⟨_, k, rfl⟩
    simp [marg, this]
  --> x : X
  · have c : Continuous fun R => F (x, R) := by fun_prop
    exact ⟨c.integrable_of_hasCompactSupport (.intro k (z x)), c.memLp_of_hasCompactSupport (.intro k (z x))⟩

lemma energy_eq (hm : ∀ i, 0 ≤ masses i) {ψ : (Fin 3 → Space) → ℝ} (hd : ContDiff ℝ (⊤ : ℕ∞) ψ) (hs : HasCompactSupport ψ)
    {F : X × Space → ℝ} (hF : ∀ z, ψ (cm z) = F z) :
    (∀ i, Nice fun v => Dif F (ee i v)) ∧ ∫ x, ψ x ^ 2 = ∫ x, marg F x ∧
    energy ψ = ∑ i, (masses i * (∫ x, marg F x) + Kf (masses i) 0 (fun v => Dif F (ee i v)) +
      (tension * (∫ x, ‖rr i x‖ * marg F x) - coulomb * ∫ x, ‖rr i x‖⁻¹ * marg F x)) := by
  obtain ⟨l, C, C0, hC⟩ := Dif_lip hd hs
  --> l : L12 ψ;  C : ℝ;  C0 : 0 ≤ C;  hC : ∀ (v : Fin 3 → Space), Dif ψ v ≤ C * min 1 (‖v‖ ^ 2)
  have Fc : Continuous F := funext hF ▸ hd.continuous.comp cm.continuous
  obtain ⟨mc, ms, ml⟩ := marg_ok Fc (funext hF ▸ hs.comp_homeomorph cm.toHomeomorph)
  --> mc : Continuous (marg F);  ms : HasCompactSupport (marg F);  ml : ∀ (x : X), L12 fun R => F (x, R)
  have e : ∀ i v, Dif ψ (Pi.single i v) = Dif F (ee i v) := fun i v => by
    --> i : Fin 3;  v : Space  ⊢ Dif ψ (Pi.single i v) = Dif F (ee i v)
    have : Pi.single i v = cm (ee i v) := by funext k; /-> k : Fin 3  ⊢ Pi.single i v k = cm (ee i v) k -/ fin_cases i <;> fin_cases k <;> simp [cm_apply, ee, dd]
    simp only [Dif, cm_int, this, ← map_add, hF]
  have s := fun i : Fin 3 => planch9.spec (by positivity) l (fun p => by unfold dot9; fun_prop) (measurable_pi_apply i)
    (fun v => Pi.single i v) fun p x h => by fin_cases i <;> simp [dot9, Fin.sum_univ_three, inner_add_right] <;> ring
  --> s : ∀ (i : Fin 3), Spec (fun p => ‖FT dot9 ψ p‖ ^ 2 / (2 * π) ^ 9) (fun f => f i) fun h => Dif ψ (Pi.single i h)
  have n := fun i => (s i).nice ⟨C, fun v => (hC _).trans (by rw [Pi.norm_single]; gcongr; /-> i : Fin 3;  v : Space  ⊢ min 1 (‖v‖ ^ 2) ≤ ‖v‖ ^ 2 -/ exact min_le_right _ _)⟩
  --> n : ∀ (i : Fin 3), Nice fun h => Dif ψ (Pi.single i h)
  simp only [e] at s n
  --> s : ∀ (i : Fin 3), Spec (fun p => ‖FT dot9 ψ p‖ ^ 2 / (2 * π) ^ 9) (fun f => f i) fun h => Dif F (ee i h)
  --> n : ∀ (i : Fin 3), Nice fun h => Dif F (ee i h)
  have w : ∀ W, Tame W → ∀ i, Integrable (fun z : X × Space => W ‖rr i z.1‖ * F z ^ 2) ∧
      ∫ z : X × Space, W ‖rr i z.1‖ * F z ^ 2 = ∫ x, W ‖rr i x‖ * marg F x := fun W t i => by
    --> W : ℝ → ℝ;  t : Tame W;  i : Fin 3
    --> ⊢ Integrable (fun z => W ‖rr i z.1‖ * F z ^ 2) volume ∧ ∫ (z : X × Space), W ‖rr i z.1‖ * F z ^ 2 = ∫ (x : X), W ‖rr i x‖ * marg F x
    have := t.1
    --> this : Measurable W
    have i : Integrable (fun z : X × Space => W ‖rr i z.1‖ * F z ^ 2) (volume.prod volume) := by
      refine (integrable_prod_iff (Measurable.aestronglyMeasurable (by fun_prop))).2
        ⟨ae_of_all _ fun x => (ml x).sq.const_mul (W ‖rr i x‖), ((Dom.compact mc ms).tame t i).norm.congr (ae_of_all _ fun x => ?_)⟩
      --> x : X
      --> ⊢ (fun a => ‖W ‖rr i a‖ * marg F a‖) x = (fun x => ∫ (y : Space), ‖W ‖rr i (x, y).1‖ * F (x, y) ^ 2‖) x
      simp [integral_const_mul, abs_of_nonneg (marg_nn F x)]; /-> ⊢ marg F x = ∫ (a : Space), F (x, a) ^ 2 ∨ W ‖rr i x‖ = 0 -/ exact .inl rfl
    --> ⊢ Integrable (fun z => W ‖rr i✝ z.1‖ * F z ^ 2) volume ∧ ∫ (z : X × Space), W ‖rr i✝ z.1‖ * F z ^ 2 = ∫ (x : X), W ‖rr i✝ x‖ * marg F x
    exact ⟨i, (integral_prod _ i).trans (by simp only [integral_const_mul, marg])⟩
  have N : ∫ x, ψ x ^ 2 = ∫ x, marg F x := by simpa [cm_int, hF] using (w _ tame_one.1 0).2
  refine ⟨n, N, ?_⟩
  --> ⊢ energy ψ = ∑ i, (((masses i * ∫ (x : X), marg F x) + Kf (masses i) 0 fun v => Dif F (ee i v)) + ((tension * ∫ (x : X), ‖rr i x‖ * marg F x) - coulomb * ∫ (x : X), ‖rr i x‖⁻¹ * marg F x))
  rw [Finset.sum_add_distrib, energy]
  --> ⊢ (∫ (p : Fin 3 → Space), (∑ i, √(‖p i‖ ^ 2 + ![pairMass, pairMass, thirdMass] i ^ 2)) * momentumDensity ψ p) + ∫ (x : Fin 3 → Space), pairSum (fun r => tension * r - coulomb / r) x * ψ x ^ 2 = ∑ x, ((masses x * ∫ (x : X), marg F x) + Kf (masses x) 0 fun v => Dif F (ee x v)) + ∑ x, ((tension * ∫ (x_1 : X), ‖rr x x_1‖ * marg F x_1) - coulomb * ∫ (x_1 : X), ‖rr x x_1‖⁻¹ * marg F x_1)
  congr 1
  --> ⊢ ∫ (p : Fin 3 → Space), … = …
  · simp only [Finset.sum_mul]
    --> ⊢ ∫ (p : Fin 3 → Space), ∑ i, … * momentumDensity ψ p = …
    refine (integral_finsetSum _ fun i _ => ((s i).kin (n i) (hm i)).1).trans (Finset.sum_congr rfl fun i _ => ?_)
    --> i : Fin 3;  x✝ : i ∈ Finset.univ
    --> ⊢ ∫ (a : Fin 3 → Space), Tm (masses i) ‖a i‖ * (‖FT dot9 ψ a‖ ^ 2 / (2 * π) ^ 9) = (masses i * ∫ (x : X), marg F x) + Kf (masses i) 0 fun v => Dif F (ee i v)
    rw [((s i).kin (n i) (hm i)).2, (planch9.sq (by positivity) l).2, N]
  --> ⊢ ∫ (x : Fin 3 → Space), pairSum (fun r => tension * r - coulomb / r) x * ψ x ^ 2 = ∑ x, ((tension * ∫ (x_1 : X), ‖rr x x_1‖ * marg F x_1) - coulomb * ∫ (x_1 : X), ‖rr x x_1‖⁻¹ * marg F x_1)
  · have : ∀ z, pairSum (fun r => tension * r - coulomb / r) (cm z) * F z ^ 2 =
        ∑ i, (tension * (‖rr i z.1‖ * F z ^ 2) - coulomb * (‖rr i z.1‖⁻¹ * F z ^ 2)) := fun z => by
      --> z : X × Space
      --> ⊢ pairSum … (cm z) * F z ^ 2 = ∑ i, (tension * (‖rr i z.1‖ * F z ^ 2) - coulomb * (‖rr i z.1‖⁻¹ * F z ^ 2))
      simp only [pairSum, Fin.sum_univ_three, show Finset.Iio (0 : Fin 3) = ∅ by decide, show Finset.Iio (1 : Fin 3) = {0} by decide,
        show Finset.Iio (2 : Fin 3) = {0, 1} by decide]
      simp [cm_apply, rr, norm_sub_rev z.1.2]; /-> ⊢ (tension * ‖z.1.1 - z.1.2‖ - coulomb / ‖z.1.1 - z.1.2‖ + (tension * ‖z.1.1‖ + tension * ‖z.1.2‖ - (coulomb / ‖z.1.1‖ + coulomb / ‖z.1.2‖))) * F z ^ 2 = tension * (‖z.1.2‖ * F z ^ 2) - coulomb * (‖z.1.2‖⁻¹ * F z ^ 2) + (tension * (‖z.1.1‖ * F z ^ 2) - coulomb * (‖z.1.1‖⁻¹ * F z ^ 2)) + (tension * (‖z.1.1 - z.1.2‖ * F z ^ 2) - coulomb * (‖z.1.1 - z.1.2‖⁻¹ * F z ^ 2)) -/ ring
    simp only [cm_int, hF, this]
    --> ⊢ ∫ (z : X × Space), ∑ i, (tension * (‖rr i z.1‖ * F z ^ 2) - coulomb * (‖rr i z.1‖⁻¹ * F z ^ 2)) = …
    have i1 := fun i => (w _ tame_id.1 i).1.const_mul tension
    --> i1 : ∀ (i : Fin 3), Integrable (fun x => tension * (‖rr i x.1‖ * F x ^ 2)) volume
    have i2 := fun i => (w _ tame_inv.1 i).1.const_mul coulomb
    --> i2 : ∀ (i : Fin 3), Integrable (fun x => coulomb * (‖rr i x.1‖⁻¹ * F x ^ 2)) volume
    rw [integral_finsetSum _ fun i _ => (i1 i).sub' (i2 i)]
    --> ⊢ ∑ i, ∫ (a : X × Space), tension * (‖rr i a.1‖ * F a ^ 2) - coulomb * (‖rr i a.1‖⁻¹ * F a ^ 2) ∂volume = …
    refine Finset.sum_congr rfl fun i _ => ?_
    --> i : Fin 3;  x✝ : i ∈ Finset.univ
    --> ⊢ … = (tension * ∫ (x : X), ‖rr i x‖ * marg F x) - coulomb * ∫ (x : X), ‖rr i x‖⁻¹ * marg F x
    rw [integral_sub (i1 i) (i2 i), integral_const_mul, integral_const_mul, (w _ tame_id.1 i).2, (w _ tame_inv.1 i).2]

lemma cauchy {f g : Space → ℝ} (h : L12 f) (k : L12 g) : ∫ x, f x * g x ≤ √(∫ x, f x ^ 2) * √(∫ x, g x ^ 2) := by
  rw [← sqrt_mul (by positivity)]
  --> ⊢ ∫ (x : Space), f x * g x ≤ √((∫ (x : Space), f x ^ 2) * ∫ (x : Space), g x ^ 2)
  refine le_sqrt_of_sq_le ?_
  --> ⊢ (∫ (x : Space), f x * g x) ^ 2 ≤ (∫ (x : Space), f x ^ 2) * ∫ (x : Space), g x ^ 2
  have := discrim_le_zero (a := ∫ x, f x ^ 2) (b := 2 * ∫ x, f x * g x) (c := ∫ x, g x ^ 2) fun t => by
    --> t : ℝ
    --> ⊢ 0 ≤ (∫ (x : Space), f x ^ 2) * (t * t) + (2 * ∫ (x : Space), f x * g x) * t + ∫ (x : Space), g x ^ 2
    have : 0 ≤ ∫ x, t * t * f x ^ 2 + 2 * t * (f x * g x) + g x ^ 2 :=
      integral_nonneg fun x => by dsimp; /-> x : Space  ⊢ 0 ≤ t * t * f x ^ 2 + 2 * t * (f x * g x) + g x ^ 2 -/ nlinarith [sq_nonneg (t * f x + g x)]
    rw [integral_add ((h.sq.const_mul _).fun_add ((h.mul k).const_mul _)) k.sq,
      integral_add (h.sq.const_mul _) ((h.mul k).const_mul _), integral_const_mul, integral_const_mul] at this
    --> this : 0 ≤ ((t * t * ∫ (a : Space), f a ^ 2) + 2 * t * ∫ (a : Space), f a * g a) + ∫ (a : Space), g a ^ 2
    linarith
  --> this : discrim (∫ (x : Space), f x ^ 2) (2 * ∫ (x : Space), f x * g x) (∫ (x : Space), g x ^ 2) ≤ 0
  unfold discrim at this; /-> this : (2 * ∫ (x : Space), f x * g x) ^ 2 - (4 * ∫ (x : Space), f x ^ 2) * ∫ (x : Space), g x ^ 2 ≤ 0 -/ linarith

theorem claim_of (hm : ∀ i, 0 ≤ masses i) {E : ℝ}
    (H : ∀ f, Good f → (∀ x, f (-x) = f x) → E * (∫ x, f x ^ 2) ≤ En masses tension coulomb f) : Claim E := by
  intro ψ hd hs
  --> ψ : (Fin 3 → Space) → ℝ;  hd : ContDiff ℝ (↑⊤) ψ;  hs : HasCompactSupport ψ
  --> ⊢ E * ∫ (x : Fin 3 → Space), ψ x ^ 2 ≤ energy ψ
  let F := fun z => ψ (cm z)
  obtain ⟨n, N, e⟩ := energy_eq hm hd hs (F := F) fun _ => rfl
  --> n : ∀ (i : Fin 3), Nice fun v => Dif F (ee i v)
  --> N : ∫ (x : Fin 3 → Space), ψ x ^ 2 = ∫ (x : X), marg F x
  --> e : energy ψ = ∑ i, (((masses i * ∫ (x : X), marg F x) + Kf (masses i) 0 fun v => Dif F (ee i v)) + ((tension * ∫ (x : X), ‖rr i x‖ * marg F x) - coulomb * ∫ (x : X), ‖rr i x‖⁻¹ * marg F x))
  have Fs : HasCompactSupport F := hs.comp_homeomorph cm.toHomeomorph
  have Fd : ContDiff ℝ (⊤ : ℕ∞) F := hd.comp cm.contDiff
  have l := (Dif_lip Fd Fs).1
  --> l : L12 F
  obtain ⟨mc, ms, ml⟩ := marg_ok Fd.continuous Fs
  --> mc : Continuous (marg F);  ms : HasCompactSupport (marg F);  ml : ∀ (x : X), L12 fun R => F (x, R)
  have ms' : HasCompactSupport fun x => marg F (-x) := ms.comp_homeomorph (Homeomorph.neg X)
  let f := fun x => √((marg F x + marg F (-x)) / 2)
  have f2 : ∀ x, f x ^ 2 = (marg F x + marg F (-x)) / 2 := fun x => sq_sqrt (by linarith [marg_nn F x, marg_nn F (-x)])
  have d : Dom f := .compact (by fun_prop) ((ms.add ms').comp_left (g := fun y => √(y / 2)) (by simp))
  have w : ∀ W, Tame W → ∀ i, ∫ x, W ‖rr i x‖ * f x ^ 2 = ∫ x, W ‖rr i x‖ * marg F x := fun W t i => by
    --> W : ℝ → ℝ;  t : Tame W;  i : Fin 3
    --> ⊢ ∫ (x : X), W ‖rr i x‖ * f x ^ 2 = ∫ (x : X), W ‖rr i x‖ * marg F x
    simp only [f2, ← mul_div_assoc, mul_add]
    --> ⊢ ∫ (x : X), (W ‖rr i x‖ * marg F x + W ‖rr i x‖ * marg F (-x)) / 2 = ∫ (x : X), W ‖rr i x‖ * marg F x
    rw [integral_div, integral_add ((Dom.compact mc ms).tame t i) ((Dom.compact (by fun_prop) ms').tame t i),
      ← integral_neg_eq_self fun x => W ‖rr i x‖ * marg F (-x)]
    --> ⊢ ((∫ (a : X), W ‖rr i a‖ * marg F a) + ∫ (x : X), W ‖rr i (-x)‖ * marg F (- -x) ∂volume) / 2 = ∫ (x : X), W ‖rr i x‖ * marg F x
    simp [rr_neg]
  have Nf : ∫ x, f x ^ 2 = ∫ x, marg F x := by simpa using w _ tame_one.1 0
  have le : ∀ v u, Dif f v ≤ Dif F (v, u) := fun v u => by
    --> v : X;  u : Space  ⊢ Dif f v ≤ Dif F (v, u)
    rw [Dif_eq l, Dif_eq d.l12, Nf, Measure.volume_eq_prod X, integral_prod _ l.sq, integral_prod _ (l.mul (l.shift (v, u)))]
    --> ⊢ (∫ (x : X), marg F x) - ∫ (x : X), f x * f (x + v) ≤ (∫ (x : X) (y : Space), F (x, y) ^ 2) - ∫ (x : X) (y : Space), F (x, y) * F ((x, y) + (v, u))
    refine sub_le_sub_left ?_ _
    --> ⊢ ∫ (x : X) (y : Space), F (x, y) * F ((x, y) + (v, u)) ≤ ∫ (x : X), f x * f (x + v)
    let c := fun x => ∫ R, F (x, R) * F ((x, R) + (v, u))
    have i : Integrable c := Integrable.integral_prod_left (l.mul (l.shift (v, u)))
    have hc : ∀ x, c x ≤ √(marg F x) * √(marg F (x + v)) := fun x => by
      --> x : X  ⊢ c x ≤ √(marg F x) * √(marg F (x + v))
      have := cauchy (ml x) ((ml (x + v)).shift u)
      --> this : ∫ (x_1 : Space), F (x, x_1) * F (x + v, x_1 + u) ≤ √(∫ (x_1 : Space), F (x, x_1) ^ 2) * √(∫ (x_1 : Space), F (x + v, x_1 + u) ^ 2)
      rwa [integral_add_right_eq_self fun R => F (x + v, R) ^ 2] at this
    have := integral_mono ((i.fun_add (i.comp_sub_left (-v))).div_const 2) (d.l12.mul (d.l12.shift v)) fun x => by
      --> x : X  ⊢ (c x + c (-v - x)) / 2 ≤ f x * f (x + v)
      have h2 := hc (-v - x)
      --> h2 : c (-v - x) ≤ √(marg F (-v - x)) * √(marg F (-v - x + v))
      rw [show -v - x + v = -x by abel] at h2
      --> h2 : c (-v - x) ≤ √(marg F (-v - x)) * √(marg F (-x))
      refine (div_le_div_of_nonneg_right (add_le_add (hc x) h2) two_pos.le).trans (le_of_sq_le_sq ?_ (by positivity))
      --> ⊢ ((√(marg F x) * √(marg F (x + v)) + √(marg F (-v - x)) * √(marg F (-x))) / 2) ^ 2 ≤ (f x * f (x + v)) ^ 2
      rw [mul_pow, f2, f2, show -(x + v) = -v - x by abel]
      --> ⊢ … ≤ (marg F x + marg F (-x)) / 2 * ((marg F (x + v) + marg F (-v - x)) / 2)
      have k : ∀ a b c e : ℝ, ((a * b + c * e) / 2) ^ 2 ≤ (a ^ 2 + e ^ 2) / 2 * ((b ^ 2 + c ^ 2) / 2) :=
        fun a b c e => by nlinarith [sq_nonneg (a * c - b * e)]
      exact (k _ _ _ _).trans_eq (by simp only [sq_sqrt (marg_nn F _)])
    --> this : ∫ (x : X), (c x + c (-v - x)) / 2 ≤ ∫ (x : X), f x * f (x + v)
    rwa [integral_div, integral_add i (i.comp_sub_left (-v)), integral_sub_left_eq_self c, add_self_div_two] at this
  have g : Good f := ⟨d, fun i => (n i).2.imp fun C h v => (le _ _).trans (h v).2.2⟩
  have := H f g fun x => by simp [f, add_comm]
  --> this : E * ∫ (x : X), f x ^ 2 ≤ En masses tension coulomb f
  simp only [En, Nf, w _ tame_id.1, w _ tame_inv.1] at this
  --> this : E * ∫ (x : X), marg F x ≤ ∑ x, (((masses x * ∫ (x : X), marg F x) + Kf (masses x) 0 fun v => Dif f (dd x v)) + ((tension * ∫ (x_1 : X), ‖rr x x_1‖ * marg F x_1) - coulomb * ∫ (x_1 : X), ‖rr x x_1‖⁻¹ * marg F x_1))
  rw [N, e]
  --> ⊢ E * ∫ (x : X), marg F x ≤ ∑ i, (((masses i * ∫ (x : X), marg F x) + Kf (masses i) 0 fun v => Dif F (ee i v)) + ((tension * ∫ (x : X), ‖rr i x‖ * marg F x) - coulomb * ∫ (x : X), ‖rr i x‖⁻¹ * marg F x))
  refine this.trans (Finset.sum_le_sum fun i _ => ?_)
  --> i : Fin 3;  x✝ : i ∈ Finset.univ
  --> ⊢ ((masses i * ∫ (x : X), marg F x) + Kf (masses i) 0 fun v => Dif f (dd i v)) + … ≤ ((masses i * ∫ (x : X), marg F x) + Kf (masses i) 0 fun v => Dif F (ee i v)) + ((tension * ∫ (x : X), ‖rr i x‖ * marg F x) - coulomb * ∫ (x : X), ‖rr i x‖⁻¹ * marg F x)
  linarith [Kf_mono (g.nice i) (n i) (fun v => le _ _) (masses i) 0]

lemma nice_min (c : ℝ) (h : 0 ≤ c) : Nice fun v => min 1 (c * ‖v‖ ^ 2) :=
  ⟨by fun_prop, 1 + c, fun v => ⟨by positivity, (min_le_left _ _).trans (by linarith), (min_le_right _ _).trans (by gcongr; /-> ⊢ c ≤ 1 + c -/ linarith)⟩⟩

lemma of_claim_smooth (hm : ∀ i, 0 ≤ masses i) {E : ℝ} (H : Claim E) {f : X → ℝ} (hd : ContDiff ℝ (⊤ : ℕ∞) f)
    (hs : HasCompactSupport f) : Good f ∧ E * (∫ x, f x ^ 2) ≤ En masses tension coulomb f := by
  obtain ⟨l, C, C0, hC⟩ := Dif_lip hd hs
  --> l : L12 f;  C : ℝ;  C0 : 0 ≤ C;  hC : ∀ (v : X), Dif f v ≤ C * min 1 (‖v‖ ^ 2)
  have g : Good f := ⟨.compact hd.continuous hs, fun i => ⟨C, fun v => (hC _).trans (by rw [dd_norm]; gcongr; exact min_le_right _ _)⟩⟩
  refine ⟨g, ?_⟩
  --> ⊢ E * ∫ (x : X), f x ^ 2 ≤ En masses tension coulomb f
  let b : ContDiffBump (0 : Space) := default
  obtain ⟨lb, K, K0, hK⟩ := Dif_lip b.contDiff b.hasCompactSupport
  --> lb : L12 ↑b;  K : ℝ;  K0 : 0 ≤ K;  hK : ∀ (v : Space), Dif (↑b) v ≤ K * min 1 (‖v‖ ^ 2)
  have Nb : 0 < ∫ R, b R ^ 2 := integral_pos_of_integrable_nonneg_nonzero (x := 0) (b.continuous.pow 2) lb.sq (fun _ => sq_nonneg _)
    (by simp [b.one_of_mem_closedBall (Metric.mem_closedBall_self b.rIn_pos.le)])
  have Nf : 0 ≤ ∫ x, f x ^ 2 := by positivity
  let c := (∫ x, f x ^ 2) * K / ∫ R, b R ^ 2
  have c0 : 0 ≤ c := by positivity
  have key : ∀ ε : ℝ, 0 < ε → E * (∫ x, f x ^ 2) ≤ En masses tension coulomb f +
      ∑ i, c * Kf (masses i) 0 fun v => min 1 (ε ^ 2 * ‖v‖ ^ 2) := fun ε hε => by
    --> ε : ℝ;  hε : 0 < ε
    --> ⊢ E * ∫ (x : X), f x ^ 2 ≤ En masses tension coulomb f + ∑ i, c * Kf (masses i) 0 fun v => min 1 (ε ^ 2 * ‖v‖ ^ 2)
    let w := fun R : Space => b (ε • R)
    have wd : ContDiff ℝ (⊤ : ℕ∞) w := b.contDiff.comp (by fun_prop)
    have ws : HasCompactSupport w := b.hasCompactSupport.comp_smul hε.ne'
    have lw := (Dif_lip wd ws).1
    --> lw : L12 w
    let F := fun z : X × Space => f z.1 * w z.2
    have Fd : ContDiff ℝ (⊤ : ℕ∞) F := (hd.comp contDiff_fst).mul (wd.comp contDiff_snd)
    have Fs : HasCompactSupport F := .intro (hs.isCompact.prod ws.isCompact) fun z h => by
      --> z : X × Space;  h : z ∉ tsupport f ×ˢ tsupport w  ⊢ F z = 0
      rcases not_and_or.1 h with h | h <;> simp only [F, image_eq_zero_of_notMem_tsupport h, zero_mul, mul_zero]
    have ψd := Fd.comp cm.symm.contDiff
    --> ψd : ContDiff ℝ (↑⊤) (F ∘ ⇑cm.symm)
    have ψs : HasCompactSupport (F ∘ cm.symm) := Fs.comp_homeomorph cm.symm.toHomeomorph
    obtain ⟨n, N, e⟩ := energy_eq hm ψd ψs (F := F) fun z => by simp
    --> n : ∀ (i : Fin 3), Nice fun v => Dif F (ee i v)
    --> N : ∫ (x : Fin 3 → Space), (F ∘ ⇑cm.symm) x ^ 2 = ∫ (x : X), marg F x
    --> e : energy (F ∘ ⇑cm.symm) = ∑ i, (((masses i * ∫ (x : X), marg F x) + Kf (masses i) 0 fun v => Dif F (ee i v)) + ((tension * ∫ (x : X), ‖rr i x‖ * marg F x) - coulomb * ∫ (x : X), ‖rr i x‖⁻¹ * marg F x))
    have Nw : ∫ R, w R ^ 2 = (ε ^ 3)⁻¹ * ∫ R, b R ^ 2 := by
      simpa using Measure.integral_comp_smul_of_nonneg volume (fun R => b R ^ 2) ε (hR := hε.le)
    have Dw : ∀ u, Dif w u = (ε ^ 3)⁻¹ * Dif b (ε • u) := fun u => by
      --> u : Space  ⊢ Dif w u = (ε ^ 3)⁻¹ * Dif (↑b) (ε • u)
      have := Measure.integral_comp_smul_of_nonneg volume (fun R => (b R - b (R + ε • u)) ^ 2) ε (hR := hε.le)
      --> this : ∫ (x : Space), (↑b (ε • x) - ↑b (ε • x + ε • u)) ^ 2 = (ε ^ Module.finrank ℝ Space)⁻¹ • ∫ (x : Space), (↑b x - ↑b (x + ε • u)) ^ 2
      simp only [Dif, w, smul_add, this]; simp; /-> ⊢ ((ε ^ 3)⁻¹ * ∫ (x : Space), (↑b x - ↑b (x + ε • u)) ^ 2) / 2 = (ε ^ 3)⁻¹ * ((∫ (x : Space), (↑b x - ↑b (x + ε • u)) ^ 2) / 2) -/ ring
    have p : 0 < ∫ R, w R ^ 2 := by rw [Nw]; /-> ⊢ 0 < (ε ^ 3)⁻¹ * ∫ (R : Space), ↑b R ^ 2 -/ positivity
    have m : ∀ x, marg F x = f x ^ 2 * ∫ R, w R ^ 2 := fun x => by simp only [marg, F, mul_pow, integral_const_mul]
    have le : ∀ i v, Dif F (ee i v) ≤ (∫ R, w R ^ 2) * (Dif f (dd i v) + c * min 1 (ε ^ 2 * ‖v‖ ^ 2)) := fun i v => by
      --> i : Fin 3;  v : Space
      --> ⊢ Dif F (ee i v) ≤ (∫ (R : Space), w R ^ 2) * (Dif f (dd i v) + c * min 1 (ε ^ 2 * ‖v‖ ^ 2))
      have hu : ‖(ee i v).2‖ ≤ ‖v‖ := by unfold ee; /-> ⊢ ‖(dd i v, if i = 2 then v else 0).2‖ ≤ ‖v‖ -/ split_ifs <;> simp
      have h1 : Dif F (ee i v) = (∫ R, w R ^ 2) * Dif f (dd i v) + (∫ x, f x ^ 2) * Dif w (ee i v).2 - Dif f (dd i v) * Dif w (ee i v).2 := by
        have a : ∫ z, F z ^ 2 = (∫ x, f x ^ 2) * ∫ R, w R ^ 2 := by rw [← integral_prod_mul]; simp only [F, mul_pow]; /-> ⊢ ∫ (z : X × Space), f z.1 ^ 2 * w z.2 ^ 2 = ∫ (z : X × Space), f z.1 ^ 2 * w z.2 ^ 2 ∂volume.prod volume -/ rfl
        have b : ∫ z, F z * F (z + ee i v) = (∫ x, f x * f (x + dd i v)) * ∫ R, w R * w (R + (ee i v).2) := by
          rw [← integral_prod_mul]; congr 1; ext z; /-> z : X × Space  ⊢ F z * F (z + ee i v) = f z.1 * f (z.1 + dd i v) * (w z.2 * w (z.2 + (ee i v).2)) -/ exact mul_mul_mul_comm _ _ _ _
        rw [Dif_eq (Dif_lip Fd Fs).1, Dif_eq l, Dif_eq lw, a, b]; ring
      have h2 : Dif b (ε • (ee i v).2) ≤ K * min 1 (ε ^ 2 * ‖v‖ ^ 2) :=
        (hK _).trans (by rw [norm_smul, mul_pow, norm_of_nonneg hε.le]; /-> ⊢ K * min 1 (ε ^ 2 * ‖(ee i v).2‖ ^ 2) ≤ K * min 1 (ε ^ 2 * ‖v‖ ^ 2) -/ gcongr)
      rw [h1, mul_add]
      --> ⊢ (∫ (R : Space), w R ^ 2) * Dif f (dd i v) + (∫ (x : X), f x ^ 2) * Dif w (ee i v).2 - Dif f (dd i v) * Dif w (ee i v).2 ≤ (∫ (R : Space), w R ^ 2) * Dif f (dd i v) + (∫ (R : Space), w R ^ 2) * (c * min 1 (ε ^ 2 * ‖v‖ ^ 2))
      refine (sub_le_self _ (mul_nonneg (Dif_nn _ _) (Dif_nn _ _))).trans (add_le_add le_rfl ?_)
      --> ⊢ (∫ (x : X), f x ^ 2) * Dif w (ee i v).2 ≤ (∫ (R : Space), w R ^ 2) * (c * min 1 (ε ^ 2 * ‖v‖ ^ 2))
      rw [Dw, Nw]; grw [h2]; simp only [c]; apply le_of_eq; /-> ⊢ (∫ (x : X), f x ^ 2) * ((ε ^ 3)⁻¹ * (K * min 1 (ε ^ 2 * ‖v‖ ^ 2))) = ((ε ^ 3)⁻¹ * ∫ (R : Space), ↑b R ^ 2) * (((∫ (x : X), f x ^ 2) * K / ∫ (R : Space), ↑b R ^ 2) * min 1 (ε ^ 2 * ‖v‖ ^ 2)) -/ field_simp
    have := H _ ψd ψs
    --> this : E * ∫ (x : Fin 3 → Space), (F ∘ ⇑cm.symm) x ^ 2 ≤ energy (F ∘ ⇑cm.symm)
    rw [N, e] at this
    --> this : E * ∫ (x : X), marg F x ≤ ∑ i, (((masses i * ∫ (x : X), marg F x) + Kf (masses i) 0 fun v => Dif F (ee i v)) + ((tension * ∫ (x : X), ‖rr i x‖ * marg F x) - coulomb * ∫ (x : X), ‖rr i x‖⁻¹ * marg F x))
    simp only [m, ← mul_assoc, integral_mul_const] at this
    --> this : (E * ∫ (a : X), f a ^ 2) * ∫ (R : Space), w R ^ 2 ≤ ∑ x, ((((masses x * ∫ (a : X), f a ^ 2) * ∫ (R : Space), w R ^ 2) + Kf (masses x) 0 fun v => Dif F (ee x v)) + (((tension * ∫ (a : X), ‖rr x a‖ * f a ^ 2) * ∫ (R : Space), w R ^ 2) - (coulomb * ∫ (a : X), ‖rr x a‖⁻¹ * f a ^ 2) * ∫ (R : Space), w R ^ 2))
    refine le_of_mul_le_mul_right (this.trans ?_) p
    --> ⊢ ∑ x, ((((masses x * ∫ (a : X), f a ^ 2) * ∫ (R : Space), w R ^ 2) + Kf (masses x) 0 fun v => Dif F (ee x v)) + (((tension * ∫ (a : X), ‖rr x a‖ * f a ^ 2) * ∫ (R : Space), w R ^ 2) - (coulomb * ∫ (a : X), ‖rr x a‖⁻¹ * f a ^ 2) * ∫ (R : Space), w R ^ 2)) ≤ (En masses tension coulomb f + …) * ∫ (R : Space), w R ^ 2
    rw [En, ← Finset.sum_add_distrib, Finset.sum_mul]
    --> ⊢ … ≤ ∑ i, (((masses i * ∫ (x : X), f x ^ 2) + Kf (masses i) 0 fun v => Dif f (dd i v)) + ((tension * ∫ (x : X), ‖rr i x‖ * f x ^ 2) - coulomb * ∫ (x : X), ‖rr i x‖⁻¹ * f x ^ 2) + …) * ∫ (R : Space), w R ^ 2
    refine Finset.sum_le_sum fun i _ => ?_
    --> i : Fin 3;  x✝ : i ∈ Finset.univ
    --> ⊢ (((masses i * ∫ (a : X), f a ^ 2) * ∫ (R : Space), w R ^ 2) + Kf (masses i) 0 fun v => Dif F (ee i v)) + (((tension * ∫ (a : X), ‖rr i a‖ * f a ^ 2) * ∫ (R : Space), w R ^ 2) - (coulomb * ∫ (a : X), ‖rr i a‖⁻¹ * f a ^ 2) * ∫ (R : Space), w R ^ 2) ≤ …
    have n2 := (nice_min _ (sq_nonneg ε)).mul c0
    --> n2 : Nice fun v => c * min 1 (ε ^ 2 * ‖v‖ ^ 2)
    have := Kf_mono (n i) (((g.nice i).add n2).mul p.le) (le i) (masses i) 0
    --> this : (Kf (masses i) 0 fun v => Dif F (ee i v)) ≤ Kf (masses i) 0 fun v => (∫ (R : Space), w R ^ 2) * (Dif f (dd i v) + c * min 1 (ε ^ 2 * ‖v‖ ^ 2))
    rw [Kf_mul, Kf_add (g.nice i) n2, Kf_mul] at this
    --> this : … ≤ (∫ (R : Space), w R ^ 2) * ((Kf (masses i) 0 fun v => Dif f (dd i v)) + c * Kf (masses i) 0 fun v => min 1 (ε ^ 2 * ‖v‖ ^ 2))
    linarith
  have t : ∀ i, Tendsto (fun n : ℕ => Kf (masses i) 0 fun v => min 1 ((1 / (n + 1 : ℝ)) ^ 2 * ‖v‖ ^ 2)) atTop (𝓝 0) := fun i => by
    --> i : Fin 3
    --> ⊢ Tendsto (fun n => Kf (masses i) 0 fun v => min 1 ((1 / (↑n + 1)) ^ 2 * ‖v‖ ^ 2)) atTop (𝓝 0)
    have := Kf_lim (fun n : ℕ => nice_min _ (sq_nonneg (1 / (n + 1 : ℝ)))) (nice_min _ (sq_nonneg 1)) (nice_min _ (sq_nonneg 0))
      (fun n v => by gcongr; /-> n : ℕ;  v : Space  ⊢ 1 / (↑n + 1) ≤ 1 -/ rw [div_le_one] <;> linarith [n.cast_nonneg (α := ℝ)])
      (fun v => tendsto_const_nhds.min ((tendsto_one_div_add_atTop_nhds_zero_nat.pow 2).mul_const _)) (masses i) 0
    --> this : Tendsto (fun n => Kf (masses i) 0 fun v => min 1 ((1 / (↑n + 1)) ^ 2 * ‖v‖ ^ 2)) atTop (𝓝 (Kf (masses i) 0 fun v => min 1 (0 ^ 2 * ‖v‖ ^ 2)))
    convert this using 2; /-> ⊢ 0 = Kf (masses i) 0 fun v => min 1 (0 ^ 2 * ‖v‖ ^ 2) -/ simp [Kf, Qj]
  simpa using ge_of_tendsto' ((tendsto_finsetSum Finset.univ fun i _ => (t i).const_mul c).const_add (En masses tension coulomb f))
    fun n => key _ (by positivity)

theorem of_claim (hm : ∀ i, 0 ≤ masses i) {E : ℝ} (H : Claim E) {f : X → ℝ} (hd : ContDiff ℝ (⊤ : ℕ∞) f) (g : Good f) :
    E * (∫ x, f x ^ 2) ≤ En masses tension coulomb f := by
  let b : ContDiffBump (0 : X) := default
  obtain ⟨L, hL⟩ := (b.contDiff (n := 1)).lipschitzWith_of_hasCompactSupport b.hasCompactSupport (by simp)
  --> L : NNReal;  hL : LipschitzWith L ↑b
  let θ := fun (n : ℕ) (x : X) => b ((1 / (n + 1 : ℝ)) • x)
  have h := fun n : ℕ => of_claim_smooth hm H (f := fun x => θ n x * f x) ((b.contDiff.comp (by fun_prop)).mul hd)
    (b.hasCompactSupport.comp_smul (c := 1 / (n + 1 : ℝ)) (by positivity)).mul_right
  --> h : ∀ (n : ℕ), (Good fun x => θ n x * f x) ∧ E * ∫ (x : X), (θ n x * f x) ^ 2 ≤ En masses tension coulomb fun x => θ n x * f x
  have t : ∀ x, Tendsto (θ · x) atTop (𝓝 1) := fun x => by
    --> x : X  ⊢ Tendsto (fun x_1 => θ x_1 x) atTop (𝓝 1)
    have := (b.continuous.tendsto _).comp ((tendsto_one_div_add_atTop_nhds_zero_nat (𝕜 := ℝ)).smul_const x)
    --> this : Tendsto (↑b ∘ fun x_1 => (1 / (↑x_1 + 1)) • x) atTop (𝓝 (↑b (0 • x)))
    rwa [zero_smul, b.one_of_mem_closedBall (Metric.mem_closedBall_self b.rIn_pos.le)] at this
  have θ0 : ∀ n x, 0 ≤ θ n x := fun _ _ => b.nonneg
  have θ1 : ∀ n x, θ n x ≤ 1 := fun _ _ => b.le_one
  have dc : ∀ (G : X → ℝ) v, Integrable G → Tendsto (fun n => ∫ x, θ n x * θ n (x + v) * G x) atTop (𝓝 (∫ x, G x)) := fun G v i => by
    --> G : X → ℝ;  v : X;  i : Integrable G volume
    --> ⊢ Tendsto (fun n => ∫ (x : X), θ n x * θ n (x + v) * G x) atTop (𝓝 (∫ (x : X), G x))
    have := b.continuous
    --> this : Continuous ↑b
    refine tendsto_integral_of_dominated_convergence _ (fun n => (Continuous.aestronglyMeasurable (by fun_prop)).fun_mul i.1) i.norm
      (fun n => ae_of_all _ fun x => ?_) (ae_of_all _ fun x => by simpa using ((t x).mul (t (x + v))).mul_const (G x))
    --> n : ℕ;  x : X  ⊢ ‖θ n x * θ n (x + v) * G x‖ ≤ ‖G x‖
    rw [norm_mul, norm_of_nonneg (mul_nonneg (θ0 _ _) (θ0 _ _))]
    --> ⊢ θ n x * θ n (x + v) * ‖G x‖ ≤ ‖G x‖
    exact mul_le_of_le_one_left (norm_nonneg _) (mul_le_one₀ (θ1 _ _) (θ0 _ _) (θ1 _ _))
  have w : ∀ W, Tame W → ∀ i, Tendsto (fun n => ∫ x, W ‖rr i x‖ * (θ n x * f x) ^ 2) atTop (𝓝 (∫ x, W ‖rr i x‖ * f x ^ 2)) :=
    fun W t i => (dc _ 0 (g.1.sq.tame t i)).congr fun n => by congr 1; ext x; rw [add_zero]; /-> W : ℝ → ℝ;  t : Tame W;  i : Fin 3;  n : ℕ;  x : X  ⊢ θ n x * θ n x * (W ‖rr i x‖ * f x ^ 2) = W ‖rr i x‖ * (θ n x * f x) ^ 2 -/ ring
  have N := w _ tame_one.1 0
  --> N : Tendsto (fun n => ∫ (x : X), 1 * (θ n x * f x) ^ 2) atTop (𝓝 (∫ (x : X), 1 * f x ^ 2))
  simp only [one_mul] at N
  --> N : Tendsto (fun n => ∫ (x : X), (θ n x * f x) ^ 2) atTop (𝓝 (∫ (x : X), f x ^ 2))
  refine le_of_tendsto_of_tendsto' (N.const_mul E) (tendsto_finsetSum _ fun i _ => ((N.const_mul _).add ?_).add
    (((w _ tame_id.1 i).const_mul _).sub ((w _ tame_inv.1 i).const_mul _))) fun n => (h n).2
  --> i : Fin 3;  x✝ : i ∈ Finset.univ
  --> ⊢ Tendsto (fun n => Kf (masses i) 0 fun v => Dif (fun x => θ n x * f x) (dd i v)) atTop (𝓝 (Kf (masses i) 0 fun v => Dif f (dd i v)))
  have l := g.1.l12
  --> l : L12 f
  refine Kf_lim (fun n => (h n).1.nice i) (((g.nice i).mul two_pos.le).add ((nice_min _ (sq_nonneg (L : ℝ))).mul (c := ∫ x, f x ^ 2) (by positivity)))
    (g.nice i) (fun n v => ?_) (fun v => ?_) _ _
  --> n : ℕ;  v : Space
  --> ⊢ Dif (fun x => θ n x * f x) (dd i v) ≤ 2 * Dif f (dd i v) + (∫ (x : X), f x ^ 2) * min 1 (↑L ^ 2 * ‖v‖ ^ 2)
  · have i1 := (l.dif (dd i v)).const_mul 2
    --> i1 : Integrable (fun x => 2 * (f x - f (x + dd i v)) ^ 2) volume
    have i2 := l.sq.const_mul (2 * min 1 (L ^ 2 * ‖v‖ ^ 2))
    --> i2 : Integrable (fun x => 2 * min 1 (↑L ^ 2 * ‖v‖ ^ 2) * f x ^ 2) volume
    have := integral_mono ((h n).1.1.l12.dif (dd i v)) (i1.fun_add i2) fun x => by
      --> x : X
      --> ⊢ (θ n x * f x - θ n (x + dd i v) * f (x + dd i v)) ^ 2 ≤ 2 * (f x - f (x + dd i v)) ^ 2 + 2 * min 1 (↑L ^ 2 * ‖v‖ ^ 2) * f x ^ 2
      have k : |θ n x - θ n (x + dd i v)| ≤ L * ‖v‖ := (hL.dist_le_mul _ _).trans (by
        --> ⊢ ↑L * dist ((1 / (↑n + 1)) • x) ((1 / (↑n + 1)) • (x + dd i v)) ≤ ↑L * ‖v‖
        rw [smul_add, dist_self_add_right, norm_smul, dd_norm, norm_of_nonneg (by positivity)]; gcongr
        --> ⊢ 1 / (↑n + 1) * ‖v‖ ≤ ‖v‖
        refine mul_le_of_le_one_left (norm_nonneg _) ?_
        --> ⊢ 1 / (↑n + 1) ≤ 1
        rw [div_le_one] <;> linarith [n.cast_nonneg (α := ℝ)])
      have k2 : (θ n x - θ n (x + dd i v)) ^ 2 ≤ min 1 (L ^ 2 * ‖v‖ ^ 2) := le_min
        (by nlinarith [θ0 n x, θ1 n x, θ0 n (x + dd i v), θ1 n (x + dd i v)])
        (by rw [← mul_pow]; /-> ⊢ (θ n x - θ n (x + dd i v)) ^ 2 ≤ (↑L * ‖v‖) ^ 2 -/ exact sq_le_sq' (abs_le.1 k).1 (abs_le.1 k).2)
      have k3 : θ n (x + dd i v) ^ 2 ≤ 1 := pow_le_one₀ (θ0 _ _) (θ1 _ _)
      dsimp only
      linarith [mul_le_mul_of_nonneg_right k2 (sq_nonneg (f x)), mul_le_mul_of_nonneg_right k3 (sq_nonneg (f x - f (x + dd i v))),
        sq_nonneg ((θ n x - θ n (x + dd i v)) * f x - θ n (x + dd i v) * (f x - f (x + dd i v)))]
    --> this : ∫ (x : X), (θ n x * f x - θ n (x + dd i v) * f (x + dd i v)) ^ 2 ≤ ∫ (x : X), 2 * (f x - f (x + dd i v)) ^ 2 + 2 * min 1 (↑L ^ 2 * ‖v‖ ^ 2) * f x ^ 2
    rw [integral_add i1 i2, integral_const_mul, integral_const_mul] at this
    --> this : … ≤ (2 * ∫ (a : X), (f a - f (a + dd i v)) ^ 2) + 2 * min 1 (↑L ^ 2 * ‖v‖ ^ 2) * ∫ (a : X), f a ^ 2
    unfold Dif; /-> ⊢ (∫ (x : X), ((fun x => θ n x * f x) x - (fun x => θ n x * f x) (x + dd i v)) ^ 2) / 2 ≤ 2 * ((∫ (x : X), (f x - f (x + dd i v)) ^ 2) / 2) + … -/ linarith
  --> v : Space  ⊢ Tendsto (fun x => Dif (fun x_1 => θ x x_1 * f x_1) (dd i v)) atTop (𝓝 (Dif f (dd i v)))
  · simp only [fun n => Dif_eq (h n).1.1.l12, Dif_eq l]
    --> ⊢ Tendsto (fun x => (∫ (x_1 : X), (θ x x_1 * f x_1) ^ 2) - ∫ (x_1 : X), θ x x_1 * f x_1 * (θ x (x_1 + dd i v) * f (x_1 + dd i v))) atTop (𝓝 ((∫ (x : X), f x ^ 2) - ∫ (x : X), f x * f (x + dd i v)))
    exact N.sub ((dc _ (dd i v) (l.mul (l.shift (dd i v)))).congr fun n => by congr 1; ext x; /-> n : ℕ;  x : X  ⊢ θ n x * θ n (x + dd i v) * (f x * f (x + dd i v)) = θ n x * f x * (θ n (x + dd i v) * f (x + dd i v)) -/ ring)

lemma GS_smooth (n : ℕ) (c : ℕ → ℝ) (a : ℕ → V3) : ContDiff ℝ (⊤ : ℕ∞) (GS n c a) := by
  have r : ∀ i, ContDiff ℝ (⊤ : ℕ∞) (rr i) := fun i => by unfold rr; /-> i : Fin 3  ⊢ ContDiff ℝ ↑⊤ fun x => ![x.2, -x.1, x.1 - x.2] i -/ fin_cases i <;> dsimp <;> fun_prop
  exact .sum fun j _ => contDiff_const.mul (ContDiff.sum fun l _ => contDiff_const.mul ((r l).inner ℝ (r l))).neg.exp

/-! The ground-state transform, Kato's inequality, and a Poincaré inequality for Gaussian jumps. -/

def Yj (i : Fin 3) (t : ℝ) (z : X × Space) : X := z.1 + dd i (t • z.2)
@[fun_prop] lemma Yj_cont (i : Fin 3) (t : ℝ) : Continuous (Yj i t) := by unfold Yj; /-> ⊢ Continuous fun z => z.1 + dd i (t • z.2) -/ fun_prop

lemma Yj_mp (i : Fin 3) (t : ℝ) : MeasurePreserving fun z : X × Space => (Yj i t z, z.2) :=
  (Measure.measurePreserving_swap.comp (shear_mp (fun h : Space => dd i (t • h)) (by fun_prop))).comp
    (Measure.measurePreserving_swap (μ := (volume : Measure X)) (ν := (volume : Measure Space)))

lemma flip_mp (i : Fin 3) (t : ℝ) : MeasurePreserving fun z : X × Space => (Yj i t z, -z.2) :=
  ((MeasurePreserving.id (volume : Measure X)).prod (Measure.measurePreserving_neg (volume : Measure Space))).comp (Yj_mp i t)

@[simp] lemma Yj_flip (i : Fin 3) (t : ℝ) (z : X × Space) : Yj i t (Yj i t z, -z.2) = z.1 := by simp [Yj, dd_neg]

def Rem (i : Fin 3) (t : ℝ) (Φ u : X → ℝ) (z : X × Space) : ℝ := ga z.2 * Φ z.1 * Φ (Yj i t z) * (u z.1 - u (Yj i t z)) ^ 2

lemma barta {f Φ S : X → ℝ} (g : Good f) (i : Fin 3) (t : ℝ) (m : Measurable Φ) (h0 : ∀ x, 0 ≤ Φ x) (h1 : ∀ᵐ x, 0 < Φ x)
    (hS : ∀ᵐ x, Integrable (fun h => ga h * Φ (x + dd i (t • h))) ∧ ∫ h, ga h * Φ (x + dd i (t • h)) = S x * Φ x)
    (iS : Integrable fun x => S x * f x ^ 2) : Integrable (Rem i t Φ fun x => (Φ x)⁻¹ * f x) ∧
    Qj t (fun v => Dif f (dd i v)) = (∫ x, f x ^ 2) - (∫ x, S x * f x ^ 2) + (∫ z, Rem i t Φ (fun x => (Φ x)⁻¹ * f x) z) / 2 := by
  have fc := g.1.1
  --> fc : Continuous f
  have e1 : (fun x => ∫ h, ga h * Φ (x + dd i (t • h)) * (f x ^ 2 / Φ x)) =ᵐ[volume] fun x => S x * f x ^ 2 := by
    filter_upwards [h1, hS] with x a b
    --> x : X;  a : 0 < Φ x
    --> b : Integrable (fun h => ga h * Φ (x + dd i (t • h))) volume ∧ ∫ (h : Space), ga h * Φ (x + dd i (t • h)) = S x * Φ x
    --> ⊢ ∫ (h : Space), ga h * Φ (x + dd i (t • h)) * (f x ^ 2 / Φ x) = S x * f x ^ 2
    rw [integral_mul_const, b.2]; /-> ⊢ S x * Φ x * (f x ^ 2 / Φ x) = S x * f x ^ 2 -/ field_simp
  have i1 := (tonelli (μ := volume) (ν := volume) (fun x h => ga h * Φ (x + dd i (t • h)) * (f x ^ 2 / Φ x))
    (Measurable.aestronglyMeasurable (by fun_prop)) (fun x h => mul_nonneg (mul_nonneg (ga_pos h).le (h0 _)) (div_nonneg (sq_nonneg _) (h0 _)))
    (hS.mono fun x h => h.1.mul_const _) (iS.congr e1.symm)).1
  --> i1 : Integrable (fun z => ga z.2 * Φ (z.1 + dd i (t • z.2)) * (f z.1 ^ 2 / Φ z.1)) (volume.prod volume)
  have i2 := g.1.sq.int.mul_prod ga_int
  --> i2 : Integrable (fun z => f z.1 ^ 2 * ga z.2) (volume.prod volume)
  let A := fun z : X × Space => f z.1 ^ 2 * ga z.2 - ga z.2 * Φ (Yj i t z) * (f z.1 ^ 2 / Φ z.1)
  have iA : Integrable A := i2.sub i1
  have eA : ∫ z, A z = (∫ x, f x ^ 2) - ∫ x, S x * f x ^ 2 := (integral_sub i2 i1).trans (by
    --> ⊢ ∫ (a : X × Space), f a.1 ^ 2 * ga a.2 ∂volume.prod volume - ∫ (a : X × Space), ga a.2 * Φ (a.1 + dd i (t • a.2)) * (f a.1 ^ 2 / Φ a.1) ∂volume.prod volume = (∫ (x : X), f x ^ 2) - ∫ (x : X), S x * f x ^ 2
    rw [integral_prod_mul (fun x => f x ^ 2) ga, ga_one, mul_one, integral_prod _ i1, ← integral_congr_ae e1])
  have e3 : ∀ h, ∫ x, ga h * (f x - f (x + dd i (t • h))) ^ 2 = 2 * (ga h * Dif f (dd i (t • h))) := fun h => by
    --> h : Space  ⊢ ∫ (x : X), ga h * (f x - f (x + dd i (t • h))) ^ 2 = 2 * (ga h * Dif f (dd i (t • h)))
    rw [integral_const_mul, Dif]; /-> ⊢ ga h * ∫ (a : X), (f a - f (a + dd i (t • h))) ^ 2 = 2 * (ga h * ((∫ (x : X), (f x - f (x + dd i (t • h))) ^ 2) / 2)) -/ ring
  have T := tonelli (μ := volume) (ν := volume) (fun h x => ga h * (f x - f (x + dd i (t • h))) ^ 2)
    (Continuous.aestronglyMeasurable (by fun_prop)) (fun h x => mul_nonneg (ga_pos h).le (sq_nonneg _))
    (ae_of_all _ fun h => (g.1.l12.dif _).const_mul _) (by simpa only [e3] using ((g.nice i).int t).const_mul 2)
  --> T : Integrable (fun z => ga z.1 * (f z.2 - f (z.2 + dd i (t • z.1))) ^ 2) (volume.prod volume) ∧ Integrable (fun b => ∫ (a : Space), ga a * (f b - f (b + dd i (t • a))) ^ 2) volume ∧ ∫ (b : X) (a : Space), ga a * (f b - f (b + dd i (t • a))) ^ 2 = ∫ (a : Space) (b : X), ga a * (f b - f (b + dd i (t • a))) ^ 2
  let B := fun z : X × Space => ga z.2 * (f z.1 - f (Yj i t z)) ^ 2
  have iB : Integrable B := T.1.swap
  have eB : ∫ z, B z = 2 * Qj t (fun v => Dif f (dd i v)) := (integral_prod _ iB).trans (T.2.2.trans (by
    --> ⊢ ∫ (a : Space) (b : X), ga a * (f b - f (b + dd i (t • a))) ^ 2 = 2 * Qj t fun v => Dif f (dd i v)
    simp only [e3]; /-> ⊢ ∫ (a : Space), 2 * (ga a * Dif f (dd i (t • a))) = 2 * Qj t fun v => Dif f (dd i v) -/ exact integral_const_mul _ _))
  have iF : Integrable fun z => A (Yj i t z, -z.2) := (flip_mp i t).integrable_comp_of_integrable iA
  have p : ∀ᵐ z : X × Space, 0 < Φ z.1 := Measure.quasiMeasurePreserving_fst.ae h1
  have e : (fun z => B z - (A z + A (Yj i t z, -z.2))) =ᵐ[volume] Rem i t Φ fun x => (Φ x)⁻¹ * f x := by
    filter_upwards [p, (flip_mp i t).quasiMeasurePreserving.ae p] with z a b
    --> z : X × Space;  a : 0 < Φ z.1;  b : 0 < Φ (Yj i t z)
    --> ⊢ B z - (A z + A (Yj i t z, -z.2)) = Rem i t Φ (fun x => (Φ x)⁻¹ * f x) z
    simp only [A, B, Rem, Yj_flip, ga_neg]; field_simp; /-> ⊢ ga z.2 * ((f z.1 - f (Yj i t z)) ^ 2 * Φ (Yj i t z) * Φ z.1 - (f z.1 ^ 2 * Φ (Yj i t z) * (Φ z.1 - Φ (Yj i t z)) + f (Yj i t z) ^ 2 * Φ z.1 * (Φ (Yj i t z) - Φ z.1))) = ga z.2 * (f z.1 * Φ (Yj i t z) - f (Yj i t z) * Φ z.1) ^ 2 -/ ring
  refine ⟨(iB.sub (iA.add iF)).congr e, ?_⟩
  --> ⊢ (Qj t fun v => Dif f (dd i v)) = ((∫ (x : X), f x ^ 2) - ∫ (x : X), S x * f x ^ 2) + (∫ (z : X × Space), Rem i t Φ (fun x => (Φ x)⁻¹ * f x) z) / 2
  rw [← integral_congr_ae e, integral_sub iB (iA.fun_add iF), integral_add iA iF, int_mp (flip_mp i t) A iA.1, eA, eB]; /-> ⊢ (Qj t fun v => Dif f (dd i v)) = … + ((2 * Qj t fun v => Dif f (dd i v)) - (((∫ (x : X), f x ^ 2) - ∫ (x : X), S x * f x ^ 2) + ((∫ (x : X), f x ^ 2) - ∫ (x : X), S x * f x ^ 2))) / 2 -/ ring

lemma kato {f : X → ℝ} (g : Good f) {i l : Fin 3} (hl : l = i + 1 ∨ l = i + 2) {a : ℝ} (ha : 0 < a) :
    Integrable (fun x => (2 / π * ‖rr l x‖⁻¹ - Wc a ‖rr l x‖) * f x ^ 2) ∧
    ∫ x, (2 / π * ‖rr l x‖⁻¹ - Wc a ‖rr l x‖) * f x ^ 2 ≤ Kf 0 a fun v => Dif f (dd i v) := by
  have fc := g.1.1
  --> fc : Continuous f
  let F := fun (τ : ℝ) (x : X) => 2 / √π * (1 - erf (τ * ‖rr l x‖)) * f x ^ 2
  have F0 : ∀ τ x, 0 ≤ F τ x := fun τ x => mul_nonneg (mul_nonneg (by positivity) (erfc_nn _)) (sq_nonneg _)
  have k : ∀ᵐ τ ∂volume.restrict (Ioi a), Integrable (F τ) ∧ ∫ x, F τ x ≤ wt 0 τ * Qj τ⁻¹ fun v => Dif f (dd i v) := by
    refine ae_restrict_of_forall_mem measurableSet_Ioi fun τ h => ?_
    --> τ : ℝ;  h : τ ∈ Ioi a
    have hτ : 0 < τ := ha.trans h
    have iS : Integrable fun x => erf (τ * ‖rr l x‖) * f x ^ 2 := (g.1.sq.mul (K := 1) (by fun_prop) fun x => by
      --> x : X  ⊢ |erf (τ * ‖rr l x‖)| ≤ 1
      rw [abs_of_nonneg (erf_nn (by positivity))]; exact sub_nonneg.1 (erfc_nn _)).int
    have b := (barta (Φ := fun x => ‖rr l x‖⁻¹) g i τ⁻¹ (by fun_prop) (fun x => by positivity)
      ((rr_ae l).mono fun x h => by positivity)
      ((rr_ae l).mono fun x h => by
        --> x : X;  h : rr l x ≠ 0
        --> ⊢ Integrable (fun h => ga h * ‖rr l (x + dd i (τ⁻¹ • h))‖⁻¹) volume ∧ ∫ (h : Space), ga h * ‖rr l (x + dd i (τ⁻¹ • h))‖⁻¹ = erf (τ * ‖rr l x‖) * ‖rr l x‖⁻¹
        rcases hl with rfl | rfl
        --> iS : Integrable (fun x => erf (τ * ‖rr (i + 1) x‖) * f x ^ 2) volume;  h : rr (i + 1) x ≠ 0
        --> ⊢ Integrable (fun h => ga h * ‖rr (i + 1) (x + dd i (τ⁻¹ • h))‖⁻¹) volume ∧ ∫ (h : Space), ga h * ‖rr (i + 1) (x + dd i (τ⁻¹ • h))‖⁻¹ = erf (τ * ‖rr (i + 1) x‖) * ‖rr (i + 1) x‖⁻¹
        · simpa only [rr_add, rr_dd1, norm_neg, neg_add_eq_sub, ← sub_eq_add_neg, norm_sub_rev (rr _ x)] using ga_coulomb hτ (neg_ne_zero.2 h)
        --> iS : Integrable (fun x => erf (τ * ‖rr (i + 2) x‖) * f x ^ 2) volume;  h : rr (i + 2) x ≠ 0
        --> ⊢ Integrable (fun h => ga h * ‖rr (i + 2) (x + dd i (τ⁻¹ • h))‖⁻¹) volume ∧ ∫ (h : Space), ga h * ‖rr (i + 2) (x + dd i (τ⁻¹ • h))‖⁻¹ = erf (τ * ‖rr (i + 2) x‖) * ‖rr (i + 2) x‖⁻¹
        · simpa only [rr_add, rr_dd2] using ga_coulomb hτ h) iS).2
    --> b : (Qj τ⁻¹ fun v => Dif f (dd i v)) = ((∫ (x : X), f x ^ 2) - ∫ (x : X), erf (τ * ‖rr l x‖) * f x ^ 2) + (∫ (z : X × Space), Rem i τ⁻¹ (fun x => ‖rr l x‖⁻¹) (fun x => ‖rr l x‖⁻¹⁻¹ * f x) z) / 2
    simp only [F, mul_assoc, one_sub_mul]
    --> ⊢ Integrable (fun x => 2 / √π * (f x ^ 2 - erf (τ * ‖rr l x‖) * f x ^ 2)) volume ∧ ∫ (x : X), 2 / √π * (f x ^ 2 - erf (τ * ‖rr l x‖) * f x ^ 2) ≤ …
    refine ⟨(g.1.sq.int.sub iS).const_mul _, ?_⟩
    --> ⊢ ∫ (x : X), 2 / √π * (f x ^ 2 - erf (τ * ‖rr l x‖) * f x ^ 2) ≤ wt 0 τ * Qj τ⁻¹ fun v => Dif f (dd i v)
    rw [integral_const_mul, integral_sub g.1.sq.int iS, b, show wt 0 τ = 2 / √π by simp [wt]]
    --> ⊢ 2 / √π * ((∫ (a : X), f a ^ 2) - ∫ (a : X), erf (τ * ‖rr l a‖) * f a ^ 2) ≤ 2 / √π * (((∫ (x : X), f x ^ 2) - ∫ (x : X), erf (τ * ‖rr l x‖) * f x ^ 2) + (∫ (z : X × Space), Rem i τ⁻¹ (fun x => ‖rr l x‖⁻¹) (fun x => ‖rr l x‖⁻¹⁻¹ * f x) z) / 2)
    refine mul_le_mul_of_nonneg_left (le_add_of_nonneg_right (div_nonneg (integral_nonneg fun z => ?_) two_pos.le)) (by positivity)
    --> z : X × Space  ⊢ 0 z ≤ Rem i τ⁻¹ (fun x => ‖rr l x‖⁻¹) (fun x => ‖rr l x‖⁻¹⁻¹ * f x) z
    have := ga_pos z.2
    --> this : 0 < ga z.2
    unfold Rem; /-> ⊢ 0 z ≤ ga z.2 * (fun x => ‖rr l x‖⁻¹) z.1 * (fun x => ‖rr l x‖⁻¹) (Yj i τ⁻¹ z) * ((fun x => ‖rr l x‖⁻¹⁻¹ * f x) z.1 - (fun x => ‖rr l x‖⁻¹⁻¹ * f x) (Yj i τ⁻¹ z)) ^ 2 -/ positivity
  have m : AEStronglyMeasurable (fun z : ℝ × X => F z.1 z.2) ((volume.restrict (Ioi a)).prod volume) :=
    Continuous.aestronglyMeasurable (by fun_prop)
  have i1 := Integrable.mono' ((g.nice i).int1 0 a) m.integral_prod_right'
    (k.mono fun τ h => (norm_of_nonneg (integral_nonneg (F0 τ))).trans_le h.2)
  --> i1 : Integrable (fun x => ∫ (y : X), F (x, y).1 (x, y).2) (volume.restrict (Ioi a))
  have T := (tonelli F m F0 (k.mono fun _ h => h.1) i1).2
  --> T : Integrable (fun b => ∫ (a : ℝ) in Ioi a, F a b) volume ∧ ∫ (b : X), ∫ (a : ℝ) in Ioi a, F a b = ∫ (a : ℝ) in Ioi a, ∫ (b : X), F a b
  have e : (fun x => ∫ τ in Ioi a, F τ x) =ᵐ[volume] fun x => (2 / π * ‖rr l x‖⁻¹ - Wc a ‖rr l x‖) * f x ^ 2 :=
    (rr_ae l).mono fun x h => by simp only [F]; /-> x : X;  h : rr l x ≠ 0  ⊢ ∫ (τ : ℝ) in Ioi a, 2 / √π * (1 - erf (τ * ‖rr l x‖)) * f x ^ 2 = … -/ rw [integral_mul_const, (Wc_tail a (norm_pos_iff.2 h)).2]
  refine ⟨T.1.congr e, ?_⟩
  --> ⊢ ∫ (x : X), (2 / π * ‖rr l x‖⁻¹ - Wc a ‖rr l x‖) * f x ^ 2 ≤ Kf 0 a fun v => Dif f (dd i v)
  rw [← integral_congr_ae e, T.2]
  --> ⊢ ∫ (a : ℝ) in Ioi a, ∫ (b : X), F a b ≤ Kf 0 a fun v => Dif f (dd i v)
  exact integral_mono_ae i1 ((g.nice i).int1 0 a) (k.mono fun _ h => h.2)

/-- The squared jump length, and the Gaussian, that make a jump of particle `i` a Mehler kernel of correlation `ρ` for `gs b`. -/
def st (b : V3) (i : Fin 3) (ρ : ℝ) : ℝ := (1 - ρ ^ 2) / (ρ * bb b i)
def mi (b : V3) (i : Fin 3) (ρ : ℝ) : V3 := fun l =>
  if l = i then (b i - (1 - ρ) * b (i + 1) * b (i + 2) / ((1 + ρ) * bb b i)) / 2 else b l / (1 + ρ)
def cov (b : V3) (i : Fin 3) (ρ : ℝ) : V3 := fun l => dual b l - if l = i then (1 - ρ) / (4 * bb b i) else 0

def wd {A : Type} [MeasureSpace A] (w : A → ℝ) : Measure A := volume.withDensity fun x => ENNReal.ofReal (w x)

lemma wd_int {A : Type} [MeasureSpace A] {w : A → ℝ} (m : Measurable w) (h : ∀ x, 0 ≤ w x) (f : A → ℝ) :
    ∫ x, f x ∂wd w = ∫ x, w x * f x := by
  rw [wd, integral_withDensity_eq_integral_toReal_smul (by fun_prop) (by simp)]
  --> ⊢ ∫ (x : A), (ENNReal.ofReal (w x)).toReal • f x = ∫ (x : A), w x * f x
  simp only [ENNReal.toReal_ofReal (h _), smul_eq_mul]

def mu (b : V3) : Measure X := wd fun x => gs b x / Zg b
def pw (b : V3) (i : Fin 3) (ρ : ℝ) (z : X × Space) : ℝ :=
  ga z.2 * gs (mi b i ρ) z.1 * gs (mi b i ρ) (Yj i √(st b i ρ) z) / (√ρ ^ 3 * Zg b)

section
variable {b : V3} (hb : PD b) (i : Fin 3) {ρ : ℝ} (hρ : 0 < ρ ∧ ρ < 1)
include hb

lemma mu_int (f : X → ℝ) : ∫ x, f x ∂mu b = (∫ x, gs b x * f x) / Zg b := by
  rw [mu, wd_int (by fun_prop) fun x => (div_pos (gs_pos b x) (Zg_pos hb)).le, ← integral_div]
  --> ⊢ ∫ (x : X), gs b x / Zg b * f x = ∫ (a : X), gs b a * f a / Zg b
  simp only [div_mul_eq_mul_div]

lemma mu_cos (k : X) : ∫ x, cos (om k x) ∂mu b = gs (dual b) k := by
  have := integral_re (FT_int (om_cont k) (gs_int hb))
  --> this : ∫ (x : X), RCLike.re (Complex.exp (-Complex.I * ↑(om k x)) * ↑(gs b x)) = RCLike.re (∫ (x : X), Complex.exp (-Complex.I * ↑(om k x)) * ↑(gs b x))
  rw [← FT, FT_gs hb] at this
  --> this : ∫ (x : X), RCLike.re (Complex.exp (-Complex.I * ↑(om k x)) * ↑(gs b x)) = RCLike.re ↑(Zg b * gs (dual b) k)
  simp only [RCLike.re_to_complex, re_phase, Complex.ofReal_re] at this
  --> this : ∫ (x : X), cos (om k x) * gs b x = Zg b * gs (dual b) k
  simp only [mu_int hb, mul_comm (gs b _), this]
  --> ⊢ Zg b * gs (dual b) k / Zg b = gs (dual b) k
  exact mul_div_cancel_left₀ _ (Zg_pos hb).ne'

include hρ

lemma mi_ok : 0 < st b i ρ ∧ bb (mi b i ρ) i = bb b i / (1 + ρ) ∧ det (mi b i ρ + mi b i ρ) = 2 * det b / (1 + ρ) := by
  obtain ⟨h0, h1⟩ := hρ
  --> h0 : 0 < ρ;  h1 : ρ < 1
  have := hb.2 i
  --> this : 0 < bb b i
  refine ⟨div_pos (by nlinarith) (by positivity), by simp [bb, mi, add_div], ?_⟩
  --> ⊢ det (mi b i ρ + mi b i ρ) = 2 * det b / (1 + ρ)
  simp [det_cyc i, bb, mi] at *; field_simp; /-> this : 0 < b (i + 1) + b (i + 2)  ⊢ (1 + 1) * (b i * (1 + ρ) * (b (i + 1) + b (i + 2)) - (1 - ρ) * b (i + 1) * b (i + 2) + b (i + 1) * b (i + 2) * (1 + 1)) = (1 + ρ) * 2 * (b i * (b (i + 1) + b (i + 2)) + b (i + 1) * b (i + 2)) -/ ring

lemma pw_pos (z : X × Space) : 0 < pw b i ρ z := by
  have := hρ.1; have := Zg_pos hb; have := ga_pos z.2
  --> this✝¹ : 0 < ρ;  this✝ : 0 < Zg b;  this : 0 < ga z.2
  unfold pw gs; /-> ⊢ 0 < ga z.2 * rexp (-qf (mi b i ρ) z.1 z.1) * rexp (-qf (mi b i ρ) (Yj i (√(st b i ρ)) z) (Yj i (√(st b i ρ)) z)) / (√ρ ^ 3 * Zg b) -/ positivity

lemma pw_fst : MeasurePreserving Prod.fst (wd (pw b i ρ)) (mu b) ∧ MeasurePreserving (Yj i √(st b i ρ)) (wd (pw b i ρ)) (mu b) := by
  obtain ⟨s0, eB, -⟩ := mi_ok hb i hρ
  --> s0 : 0 < st b i ρ;  eB : bb (mi b i ρ) i = bb b i / (1 + ρ)
  have h0 := hρ.1; have B0 := hb.2 i; have Z0 := Zg_pos hb
  --> h0 : 0 < ρ;  B0 : 0 < bb b i;  Z0 : 0 < Zg b
  have pc : Continuous (pw b i ρ) := by unfold pw; /-> ⊢ Continuous fun z => ga z.2 * gs (mi b i ρ) z.1 * gs (mi b i ρ) (Yj i (√(st b i ρ)) z) / (√ρ ^ 3 * Zg b) -/ fun_prop
  have e : ∀ x, ∫ h, pw b i ρ (x, h) = gs b x / Zg b := fun x => by
    --> x : X  ⊢ ∫ (h : Space), pw b i ρ (x, h) = gs b x / Zg b
    have e1 : 1 + bb (mi b i ρ) i * st b i ρ = ρ⁻¹ := by rw [eB, st]; field_simp; /-> ⊢ ρ * (1 + ρ) + (1 - ρ ^ 2) = 1 + ρ -/ ring
    have e2 : sm (mi b i ρ) i (st b i ρ) + mi b i ρ = b := by
      funext l
      --> l : Fin 3  ⊢ (sm (mi b i ρ) i (st b i ρ) + mi b i ρ) l = b l
      simp only [Pi.add_apply, sm, e1]
      --> ⊢ (if l = i then mi b i ρ i + st b i ρ * mi b i ρ (i + 1) * mi b i ρ (i + 2) / ρ⁻¹ else mi b i ρ l / ρ⁻¹) + mi b i ρ l = b l
      by_cases h : l = i <;> simp [h, mi, st] <;> field_simp <;> ring
    simp only [pw, Yj, mul_right_comm _ (gs _ x)]
    --> ⊢ ∫ (h : Space), ga h * gs (mi b i ρ) (x + dd i (√(st b i ρ) • h)) * gs (mi b i ρ) x / (√ρ ^ 3 * Zg b) = gs b x / Zg b
    rw [integral_div, integral_mul_const, (gs_smooth i (by rw [eB]; positivity) _ x).2, sq_sqrt s0.le, e1, mul_assoc, ← gs_add, e2, one_div, inv_inv]
    --> ⊢ √ρ ^ 3 * gs b x / (√ρ ^ 3 * Zg b) = gs b x / Zg b
    field_simp
  have key : ∀ F : X → ENNReal, Measurable F → ∫⁻ z, ENNReal.ofReal (pw b i ρ z) * F z.1 = ∫⁻ x, F x ∂mu b := fun F m => by
    --> F : X → ENNReal;  m : Measurable F
    --> ⊢ ∫⁻ (z : X × Space), ENNReal.ofReal (pw b i ρ z) * F z.1 = ∫⁻ (x : X), F x ∂mu b
    rw [mu, wd, lintegral_withDensity_eq_lintegral_mul _ (by fun_prop) m, Measure.volume_eq_prod X, lintegral_prod _ (by fun_prop)]
    --> ⊢ ∫⁻ (x : X) (y : Space), ENNReal.ofReal (pw b i ρ (x, y)) * F (x, y).1 = ∫⁻ (a : X), ((fun x => ENNReal.ofReal (gs b x / Zg b)) * F) a ∂volume
    congr 1; ext x
    --> x : X  ⊢ ∫⁻ (y : Space), … = … x
    dsimp only [Pi.mul_apply]
    --> ⊢ ∫⁻ (y : Space), ENNReal.ofReal (pw b i ρ (x, y)) * F x = ENNReal.ofReal (gs b x / Zg b) * F x
    rw [lintegral_mul_const _ (by fun_prop), ← e x, ofReal_integral_eq_lintegral_ofReal
      (.of_integral_ne_zero (by rw [e, gs]; positivity)) (ae_of_all _ fun h => (pw_pos hb i hρ _).le)]
  constructor <;> refine ⟨by fun_prop, Measure.ext_of_lintegral _ fun F m => ?_⟩ <;>
    rw [lintegral_map m (by fun_prop), wd, lintegral_withDensity_eq_lintegral_mul _ (by fun_prop) (by fun_prop), ← key F m]
  --> F : X → ENNReal;  m : Measurable F
  --> ⊢ ∫⁻ (a : X × Space), ((fun x => ENNReal.ofReal (pw b i ρ x)) * fun a => F a.1) a = ∫⁻ (z : X × Space), ENNReal.ofReal (pw b i ρ z) * F z.1
  · rfl
  --> F : X → ENNReal;  m : Measurable F
  --> ⊢ ∫⁻ (a : X × Space), ((fun x => ENNReal.ofReal (pw b i ρ x)) * fun a => F (Yj i (√(st b i ρ)) a)) a = ∫⁻ (z : X × Space), ENNReal.ofReal (pw b i ρ z) * F z.1
  · rw [← (flip_mp i √(st b i ρ)).lintegral_comp (by fun_prop)]
    --> ⊢ ∫⁻ (a : X × Space), … (Yj i (√(st b i ρ)) a, -a.2) ∂volume = …
    congr 1; ext z
    --> z : X × Space  ⊢ … (Yj i (√(st b i ρ)) z, -z.2) = ENNReal.ofReal (pw b i ρ z) * F z.1
    simp only [Pi.mul_apply, pw, Yj_flip, ga_neg, mul_right_comm (ga _) (gs _ z.1)]

lemma pw_int (f : X × Space → ℝ) : ∫ z, f z ∂wd (pw b i ρ) = ∫ z, pw b i ρ z * f z :=
  wd_int (by unfold pw; fun_prop) (fun z => (pw_pos hb i hρ z).le) f

lemma pw_cos (k q : X) : ∫ z, cos (om k z.1 + om q (Yj i √(st b i ρ) z)) ∂wd (pw b i ρ) =
    gs (dual b) k * gs (dual b) q * exp (-(2 * qf (cov b i ρ) k q)) := by
  suffices ∃ C, ∀ k q, ∫ z, cos (om k z.1 + om q (Yj i √(st b i ρ) z)) ∂wd (pw b i ρ) =
      C * (gs (dual b) k * gs (dual b) q * exp (-(2 * qf (cov b i ρ) k q))) by
    --> this : ∃ C, ∀ (k q : X), ∫ (z : X × Space), cos (om k z.1 + om q (Yj i (√(st b i ρ)) z)) ∂wd (pw b i ρ) = C * (gs (dual b) k * gs (dual b) q * rexp (-(2 * qf (cov b i ρ) k q)))
    obtain ⟨C, h⟩ := this
    --> C : ℝ
    --> h : ∀ (k q : X), ∫ (z : X × Space), cos (om k z.1 + om q (Yj i (√(st b i ρ)) z)) ∂wd (pw b i ρ) = C * (gs (dual b) k * gs (dual b) q * rexp (-(2 * qf (cov b i ρ) k q)))
    have h1 := (int_mp (pw_fst hb i hρ).1 (fun x => cos (om 0 x)) (by fun_prop)).trans (mu_cos hb 0)
    --> h1 : ∫ (x : X × Space), cos (om 0 x.1) ∂wd (pw b i ρ) = gs (dual b) 0
    have h2 := h 0 0
    --> h2 : ∫ (z : X × Space), cos (om 0 z.1 + om 0 (Yj i (√(st b i ρ)) z)) ∂wd (pw b i ρ) = C * (gs (dual b) 0 * gs (dual b) 0 * rexp (-(2 * qf (cov b i ρ) 0 0)))
    simp [gs, qf] at h1 h2
    --> h1 : (wd (pw b i ρ)).real univ = 1;  h2 : (wd (pw b i ρ)).real univ = C
    rw [h, ← h2, h1, one_mul]
  obtain ⟨s0, eB, eD⟩ := mi_ok hb i hρ
  --> s0 : 0 < st b i ρ;  eB : bb (mi b i ρ) i = bb b i / (1 + ρ)
  --> eD : det (mi b i ρ + mi b i ρ) = 2 * det b / (1 + ρ)
  have h0 := hρ.1; have B0 := hb.2 i; have D0 := hb.1
  --> h0 : 0 < ρ;  B0 : 0 < bb b i;  D0 : 0 < det b
  have t2 := sq_sqrt s0.le
  --> t2 : √(st b i ρ) ^ 2 = st b i ρ
  simp only [pw_int hb i hρ, pw]
  --> ⊢ ∃ C, ∀ (k q : X), ∫ (z : X × Space), ga z.2 * gs (mi b i ρ) z.1 * gs (mi b i ρ) (Yj i (√(st b i ρ)) z) / (√ρ ^ 3 * Zg b) * … = …
  generalize √(st b i ρ) = t at *
  --> t : ℝ;  t2 : t ^ 2 = st b i ρ
  --> ⊢ ∃ C, ∀ (k q : X), ∫ (z : X × Space), ga z.2 * gs (mi b i ρ) z.1 * gs (mi b i ρ) (Yj i t z) / (√ρ ^ 3 * Zg b) * cos (om k z.1 + om q (Yj i t z)) = …
  set a := mi b i ρ with ha
  --> ⊢ ∃ C, ∀ (k q : X), ∫ (z : X × Space), ga z.2 * gs a z.1 * gs a (Yj i t z) / (√ρ ^ 3 * Zg b) * cos (om k z.1 + om q (Yj i t z)) = …
  have Ba : 0 < bb a i := by rw [eB]; /-> ⊢ 0 < bb b i / (1 + ρ) -/ positivity
  have pd : PD (a + a) := .of i (by rw [eD]; positivity) (by simp only [bb, Pi.add_apply] at Ba ⊢; /-> Ba : 0 < a (i + 1) + a (i + 2)  ⊢ 0 < a (i + 1) + a (i + 1) + (a (i + 2) + a (i + 2)) -/ linarith)
  have c0 : 0 < 1 + bb a i * t ^ 2 / 2 := by positivity
  refine ⟨Zg (a + a) * c3 (1 + bb a i * t ^ 2 / 2) / (c3 1 * (√ρ ^ 3 * Zg b)), fun k q => ?_⟩
  --> ⊢ … = Zg (a + a) * c3 (1 + bb a i * t ^ 2 / 2) / (c3 1 * (√ρ ^ 3 * Zg b)) * …
  let w := (t / 2) • (rr i q - rr i k)
  have I := integral_re ((FT_int (om_cont (k + q)) (gs_int pd)).mul_prod (FT_int (b := fun v : Space => ⟪w, v⟫) (by fun_prop) (gaussI c0)))
  --> I : ∫ (x : X × Space), RCLike.re (Complex.exp (-Complex.I * ↑(om (k + q) x.1)) * ↑(gs (a + a) x.1) * (Complex.exp (-Complex.I * ↑⟪w, x.2⟫) * ↑(rexp (-(1 + bb a i * t ^ 2 / 2) * ‖x.2‖ ^ 2)))) ∂volume.prod volume = RCLike.re (∫ (x : X × Space), Complex.exp (-Complex.I * ↑(om (k + q) x.1)) * ↑(gs (a + a) x.1) * (Complex.exp (-Complex.I * ↑⟪w, x.2⟫) * ↑(rexp (-(1 + bb a i * t ^ 2 / 2) * ‖x.2‖ ^ 2))) ∂volume.prod volume)
  rw [integral_prod_mul (fun x => Complex.exp (-Complex.I * (om (k + q) x : ℝ)) * (gs (a + a) x : ℝ))
    (fun v : Space => Complex.exp (-Complex.I * (⟪w, v⟫ : ℝ)) * (exp (-(1 + bb a i * t ^ 2 / 2) * ‖v‖ ^ 2) : ℝ)),
    ← FT, FT_gs pd, gaussF c0] at I
  --> I : … = RCLike.re (↑(Zg (a + a) * gs (dual (a + a)) (k + q)) * ↑(c3 (1 + bb a i * t ^ 2 / 2) * rexp (-‖w‖ ^ 2 / (4 * (1 + bb a i * t ^ 2 / 2)))))
  simp only [mul_mul_mul_comm (Complex.exp _) _ (Complex.exp _), ← Complex.exp_add, ← mul_add, ← Complex.ofReal_add, ← Complex.ofReal_mul,
    RCLike.re_to_complex, re_phase, Complex.ofReal_re] at I
  --> I : ∫ (x : X × Space), cos (om (k + q) x.1 + ⟪w, x.2⟫) * (gs (a + a) x.1 * rexp …) ∂volume.prod volume = Zg (a + a) * gs (dual (a + a)) (k + q) * …
  rw [← int_mp (Yj_mp i (-(t / 2))) _ (Continuous.aestronglyMeasurable (by fun_prop))]
  --> ⊢ ∫ (x : X × Space), ga (Yj i (-(t / 2)) x, x.2).2 * gs a (Yj i (-(t / 2)) x, x.2).1 * gs a (Yj i t (Yj i (-(t / 2)) x, x.2)) / (√ρ ^ 3 * Zg b) * cos (om k (Yj i (-(t / 2)) x, x.2).1 + om q (Yj i t (Yj i (-(t / 2)) x, x.2))) ∂volume = …
  refine Eq.trans ?_ ((congrArg (· / (c3 1 * (√ρ ^ 3 * Zg b))) I).trans ?_)
  --> ⊢ … = (∫ (x : X × Space), cos (om (k + q) x.1 + ⟪w, x.2⟫) * (gs (a + a) x.1 * rexp (-(1 + bb a i * t ^ 2 / 2) * ‖x.2‖ ^ 2)) ∂volume.prod volume) / (c3 1 * (√ρ ^ 3 * Zg b))
  · rw [← integral_div]; congr 1; ext ⟨x, h⟩
    --> x : X;  h : Space
    --> ⊢ ga (Yj i (-(t / 2)) (x, h), (x, h).2).2 * gs a (Yj i (-(t / 2)) (x, h), (x, h).2).1 * gs a (Yj i t (Yj i (-(t / 2)) (x, h), (x, h).2)) / (√ρ ^ 3 * Zg b) * cos (om k (Yj i (-(t / 2)) (x, h), (x, h).2).1 + om q (Yj i t (Yj i (-(t / 2)) (x, h), (x, h).2))) = cos (om (k + q) (x, h).1 + ⟪w, (x, h).2⟫) * (gs (a + a) (x, h).1 * rexp (-(1 + bb a i * t ^ 2 / 2) * ‖(x, h).2‖ ^ 2)) / (c3 1 * (√ρ ^ 3 * Zg b))
    have : Yj i t (Yj i (-(t / 2)) (x, h), h) = x + dd i ((t / 2) • h) := by
      simp only [Yj, add_assoc, ← dd_add]; congr 2; /-> ⊢ -(t / 2) • h + t • h = (t / 2) • h -/ module
    simp only [this]
    --> ⊢ ga h * gs a (Yj i (-(t / 2)) (x, h)) * gs a (x + dd i ((t / 2) • h)) / (√ρ ^ 3 * Zg b) * cos (om k (Yj i (-(t / 2)) (x, h)) + om q (x + dd i ((t / 2) • h))) = cos (om (k + q) x + ⟪w, h⟫) * (gs (a + a) x * rexp (-(1 + bb a i * t ^ 2 / 2) * ‖h‖ ^ 2)) / (c3 1 * (√ρ ^ 3 * Zg b))
    rw [mul_comm, ← div_div _ (c3 1), ← mul_div_assoc, mul_div_assoc _ _ (c3 1)]
    --> ⊢ … * (ga h * gs a (Yj i (-(t / 2)) (x, h)) * gs a (x + dd i ((t / 2) • h))) / (√ρ ^ 3 * Zg b) = cos (om (k + q) x + ⟪w, h⟫) * (gs (a + a) x * … / c3 1) / (√ρ ^ 3 * Zg b)
    congr 2
    --> ⊢ cos (om k (Yj i (-(t / 2)) (x, h)) + om q (x + dd i ((t / 2) • h))) = cos (om (k + q) x + ⟪w, h⟫)
    · simp only [Yj, om_dd, om_add, w, real_inner_smul_left, real_inner_smul_right, inner_sub_left]; congr 1; /-> ⊢ om k x + -(t / 2) * ⟪rr i k, h⟫ + (om q x + t / 2 * ⟪rr i q, h⟫) = om k x + om q x + t / 2 * (⟪rr i q, h⟫ - ⟪rr i k, h⟫) -/ ring
    --> ⊢ … * gs a (x + dd i ((t / 2) • h)) = … / c3 1
    · simp only [Yj, gs, ga, qf_shift, qf_add, div_mul_eq_mul_div _ (c3 1), ← exp_add, real_inner_smul_right, norm_smul, mul_pow,
        Real.norm_eq_abs, sq_abs]
      --> ⊢ rexp (-1 * ‖h‖ ^ 2 + -(qf a x x + 2 * (-(t / 2) * ⟪a (i + 2) • rr (i + 2) x - a (i + 1) • rr (i + 1) x, h⟫) + bb a i * ((-(t / 2)) ^ 2 * ‖h‖ ^ 2)) + -(qf a x x + 2 * (t / 2 * ⟪a (i + 2) • rr (i + 2) x - a (i + 1) • rr (i + 1) x, h⟫) + bb a i * ((t / 2) ^ 2 * ‖h‖ ^ 2))) / c3 1 = rexp (-(qf a x x + qf a x x) + -(1 + bb a i * t ^ 2 / 2) * ‖h‖ ^ 2) / c3 1
      congr 2; /-> ⊢ … + … = -(qf a x x + qf a x x) + -(1 + bb a i * t ^ 2 / 2) * ‖h‖ ^ 2 -/ ring
  --> ⊢ Zg (a + a) * gs (dual (a + a)) (k + q) * (c3 (1 + bb a i * t ^ 2 / 2) * rexp (-‖w‖ ^ 2 / (4 * (1 + bb a i * t ^ 2 / 2)))) / (c3 1 * (√ρ ^ 3 * Zg b)) = …
  · rw [div_mul_eq_mul_div, mul_mul_mul_comm (Zg _)]
    --> ⊢ … * (gs (dual (a + a)) (k + q) * rexp (-‖w‖ ^ 2 / (4 * (1 + bb a i * t ^ 2 / 2)))) / (c3 1 * (√ρ ^ 3 * Zg b)) = Zg (a + a) * c3 (1 + bb a i * t ^ 2 / 2) * … / (c3 1 * (√ρ ^ 3 * Zg b))
    congr 2
    --> ⊢ gs (dual (a + a)) (k + q) * … = gs (dual b) k * gs (dual b) q * rexp (-(2 * qf (cov b i ρ) k q))
    simp only [gs, ← exp_add]; congr 1
    --> ⊢ -qf (dual (a + a)) (k + q) (k + q) + -‖w‖ ^ 2 / (4 * (1 + bb a i * t ^ 2 / 2)) = -qf (dual b) k k + -qf (dual b) q q + -(2 * qf (cov b i ρ) k q)
    simp only [qf, dual, cov, eD, eB, w, norm_smul, mul_pow, Real.norm_eq_abs, sq_abs, div_pow, t2, st]
    --> ⊢ -∑ x, (a + a) x / (4 * (2 * det b / (1 + ρ))) * ⟪rr x (k + q), rr x (k + q)⟫ + -((1 - ρ ^ 2) / (ρ * bb b i) / 2 ^ 2 * ‖rr i q - rr i k‖ ^ 2) / (4 * (1 + bb b i / (1 + ρ) * ((1 - ρ ^ 2) / (ρ * bb b i)) / 2)) = -∑ l, b l / (4 * det b) * ⟪rr l k, rr l k⟫ + -∑ l, b l / (4 * det b) * ⟪rr l q, rr l q⟫ + -(2 * ∑ l, (b l / (4 * det b) - if l = i then (1 - ρ) / (4 * bb b i) else 0) * ⟪rr l k, rr l q⟫)
    simp only [sum_cyc i, Pi.add_apply, ha, mi, rr_add, ← real_inner_self_eq_norm_sq, inner_add_left, inner_add_right, inner_sub_left, inner_sub_right,
      real_inner_comm (rr _ k) (rr _ q), if_true, add_eq_left, Fin.reduceEq, if_false]
    rw [show b i = (det b - b (i + 1) * b (i + 2)) / bb b i by rw [det_cyc i]; field_simp; /-> ⊢ b i * bb b i = b i * bb b i + b (i + 1) * b (i + 2) - b (i + 1) * b (i + 2) -/ ring,
      show 1 + bb b i / (1 + ρ) * ((1 - ρ ^ 2) / (ρ * bb b i)) / 2 = (1 + ρ) / (2 * ρ) by field_simp; /-> ⊢ ρ * (1 + ρ) * 2 + (1 - ρ ^ 2) = (1 + ρ) ^ 2 -/ ring]
    field_simp; ring
end

section
variable {n : ℕ} {K L : Fin n → Fin n → ℝ}

def Gram (K : Fin n → Fin n → ℝ) : Prop := (Matrix.of K).PosSemidef

lemma gram_iff : Gram K ↔ (∀ i j, K j i = K i j) ∧ ∀ c : Fin n → ℝ, 0 ≤ ∑ i, ∑ j, c i * c j * K i j := by
  rw [Gram, Matrix.posSemidef_iff_dotProduct_mulVec, Matrix.IsHermitian.ext_iff]
  --> ⊢ ((∀ (i j : Fin n), star (Matrix.of K j i) = Matrix.of K i j) ∧ ∀ (x : Fin n → ℝ), 0 ≤ star x ⬝ᵥ (Matrix.of K).mulVec x) ↔ …
  simp [dotProduct, Matrix.mulVec, Finset.mul_sum, mul_assoc, mul_comm (K _ _)]

lemma Gram.eq (h : Gram K) (e : ∀ i j, L i j = K i j) : Gram L := by rwa [funext₂ e]
lemma Gram.add (h : Gram K) (k : Gram L) : Gram fun i j => K i j + L i j := Matrix.PosSemidef.add h k
lemma Gram.mul (h : Gram K) (k : Gram L) : Gram fun i j => K i j * L i j := Matrix.PosSemidef.hadamard h k
lemma Gram.const {c : ℝ} (h : 0 ≤ c) : Gram fun _ _ : Fin n => c :=
  gram_iff.2 ⟨by simp, fun x => by simp only [← Finset.sum_mul, ← Finset.mul_sum]; /-> ⊢ 0 ≤ ((∑ i, x i) * ∑ i, x i) * c -/ exact mul_nonneg (mul_self_nonneg _) h⟩
lemma Gram.inner (v : Fin n → Space) : Gram fun i j => ⟪v i, v j⟫ := Matrix.posSemidef_gram ℝ v

lemma Gram.sum {ι : Type} (s : Finset ι) {K : ι → Fin n → Fin n → ℝ} (h : ∀ a, Gram (K a)) : Gram fun i j => ∑ a ∈ s, K a i j := by
  induction s using Finset.cons_induction with
  --> ⊢ Gram fun i j => ∑ a ∈ ∅, K a i j
  | empty => exact Gram.const le_rfl
  --> a : ι;  h✝ : a ∉ s;  ih : Gram fun i j => ∑ a ∈ s, K a i j
  --> ⊢ Gram fun i j => ∑ a ∈ Finset.cons a s h✝, K a i j
  | cons a s _ ih => exact ((h a).add ih).eq fun _ _ => Finset.sum_cons _

lemma Gram.pow (h : Gram K) (k : Gram fun i j => L i j - K i j) (m : ℕ) :
    (Gram fun i j => L i j ^ m) ∧ Gram fun i j => L i j ^ m - K i j ^ m := by
  induction m with
  --> ⊢ (Gram fun i j => L i j ^ 0) ∧ Gram fun i j => L i j ^ 0 - K i j ^ 0
  | zero => exact ⟨Gram.const zero_le_one, (Gram.const le_rfl).eq (by simp)⟩
  --> ih : (Gram fun i j => L i j ^ m) ∧ Gram fun i j => L i j ^ m - K i j ^ m
  --> ⊢ (Gram fun i j => L i j ^ (m + 1)) ∧ Gram fun i j => L i j ^ (m + 1) - K i j ^ (m + 1)
  | succ m ih => exact ⟨(ih.1.mul (h.add k)).eq fun _ _ => by ring, ((ih.1.mul k).add (ih.2.mul h)).eq fun _ _ => by ring⟩

lemma PD.gram {a : V3} (h : PD a) (k : Fin n → X) : Gram fun i j => qf a (k i) (k j) := by
  obtain ⟨l⟩ : Nonempty (Fin 3) := inferInstance
  have := h.2 l
  --> this : 0 < bb a l
  refine (((Gram.const (div_pos h.1 this).le).mul (Gram.inner fun i => rr l (k i))).add
    ((Gram.const this.le).mul (Gram.inner fun i => rr (l + 1) (k i) + (a (l + 2) / bb a l) • rr l (k i)))).eq fun i j => ?_
  --> i j : Fin n
  --> ⊢ qf a (k i) (k j) = det a / bb a l * ⟪rr l (k i), rr l (k j)⟫ + bb a l * ⟪rr (l + 1) (k i) + (a (l + 2) / bb a l) • rr l (k i), rr (l + 1) (k j) + (a (l + 2) / bb a l) • rr l (k j)⟫
  simp only [qf, sum_cyc l, det_cyc l, rr_two, inner_neg_neg, inner_add_left, inner_add_right, real_inner_smul_left, real_inner_smul_right]
  field_simp; unfold bb; ring

def mat (c : V3) (u v : ℕ) : ℝ := c 2 + if u = v then (if u = 0 then c 0 else c 1) else 0
def mat2 (c : V3) (u v : ℕ) : ℝ := mat c (u / 2) (v / 2) * mat c (u % 2) (v % 2)
def Psd4 (M : ℕ → ℕ → ℝ) : Prop := … (left out)
def part (u : ℕ) (k : X) : Space := if u = 0 then rr 0 k else rr 1 k
def ker4 (M : ℕ → ℕ → ℝ) (k q : X) : ℝ :=
  ∑ u ∈ Finset.range 4, ∑ v ∈ Finset.range 4, M u v * (⟪part (u / 2) k, part (v / 2) q⟫ * ⟪part (u % 2) k, part (v % 2) q⟫)

lemma ker4_mat (c : V3) (k q : X) : qf c k q ^ 2 = ker4 (mat2 c) k q := by
  have := rr_two 0
  --> this : ∀ (x : X), rr (0 + 2) x = -(rr 0 x + rr (0 + 1) x)
  simp only [zero_add] at this
  --> this : ∀ (x : X), rr 2 x = -(rr 0 x + rr 1 x)
  simp [ker4, mat2, mat, part, Finset.sum_range_succ, qf, Fin.sum_univ_three, this, inner_add_left, inner_add_right]; ring

lemma sum_comm4 {A B : Type} (s : Finset A) (t : Finset B) (F : A → A → B → B → ℝ) :
    ∑ i ∈ s, ∑ j ∈ s, ∑ u ∈ t, ∑ v ∈ t, F i j u v = ∑ u ∈ t, ∑ v ∈ t, ∑ i ∈ s, ∑ j ∈ s, F i j u v := by
  simp only [Finset.sum_comm (s := s) (t := t)]

lemma Psd4.ker {M : ℕ → ℕ → ℝ} (h : Psd4 M) (k : Fin n → X) (c : Fin n → ℝ) : 0 ≤ ∑ i, ∑ j, c i * c j * ker4 M (k i) (k j) := by
  refine (Finset.sum_nonneg fun s (_ : s ∈ Finset.univ) => Finset.sum_nonneg fun t (_ : t ∈ Finset.univ) =>
    h fun u => ∑ i, c i * (part (u / 2) (k i) s * part (u % 2) (k i) t)).trans_eq ?_
  --> ⊢ ∑ i, ∑ i_1, ∑ u ∈ Finset.range 4, ∑ v ∈ Finset.range 4, (∑ i_2, c i_2 * ((part (u / 2) (k i_2)).ofLp i * (part (u % 2) (k i_2)).ofLp i_1)) * M u v * ∑ i_2, c i_2 * ((part (v / 2) (k i_2)).ofLp i * (part (v % 2) (k i_2)).ofLp i_1) = …
  rw [sum_comm4]
  --> ⊢ ∑ u ∈ Finset.range 4, ∑ v ∈ Finset.range 4, ∑ i, ∑ j, (∑ i_1, c i_1 * ((part (u / 2) (k i_1)).ofLp i * (part (u % 2) (k i_1)).ofLp j)) * M u v * ∑ i_1, c i_1 * ((part (v / 2) (k i_1)).ofLp i * (part (v % 2) (k i_1)).ofLp j) = …
  conv_rhs => simp only [ker4, Finset.mul_sum]; rw [sum_comm4]
  --> ⊢ … = ∑ u ∈ Finset.range 4, ∑ v ∈ Finset.range 4, ∑ i, ∑ j, c i * c j * (M u v * (⟪part (u / 2) (k i), part (v / 2) (k j)⟫ * ⟪part (u % 2) (k i), part (v % 2) (k j)⟫))
  refine Finset.sum_congr rfl fun u _ => Finset.sum_congr rfl fun v _ => ?_
  --> u : ℕ;  x✝¹ : u ∈ Finset.range 4;  v : ℕ;  x✝ : v ∈ Finset.range 4
  --> ⊢ ∑ i, ∑ j, (∑ i_1, c i_1 * ((part (u / 2) (k i_1)).ofLp i * (part (u % 2) (k i_1)).ofLp j)) * M u v * ∑ i_1, c i_1 * ((part (v / 2) (k i_1)).ofLp i * (part (v % 2) (k i_1)).ofLp j) = ∑ i, ∑ j, c i * c j * (M u v * (⟪part (u / 2) (k i), part (v / 2) (k j)⟫ * ⟪part (u % 2) (k i), part (v % 2) (k j)⟫))
  simp only [Finset.sum_mul]; simp only [Finset.mul_sum]
  --> ⊢ ∑ x, ∑ x_1, ∑ x_2, ∑ i, c x_2 * ((part (u / 2) (k x_2)).ofLp x * (part (u % 2) (k x_2)).ofLp x_1) * M u v * (c i * ((part (v / 2) (k i)).ofLp x * (part (v % 2) (k i)).ofLp x_1)) = …
  rw [sum_comm4]
  --> ⊢ ∑ u_1, ∑ v_1, ∑ i, ∑ j, c u_1 * ((part (u / 2) (k u_1)).ofLp i * (part (u % 2) (k u_1)).ofLp j) * M u v * (c v_1 * ((part (v / 2) (k v_1)).ofLp i * (part (v % 2) (k v_1)).ofLp j)) = …
  refine Finset.sum_congr rfl fun i _ => Finset.sum_congr rfl fun j _ => ?_
  --> i : Fin n;  x✝¹ : i ∈ Finset.univ;  j : Fin n;  x✝ : j ∈ Finset.univ
  --> ⊢ ∑ i_1, ∑ j_1, c i * ((part (u / 2) (k i)).ofLp i_1 * (part (u % 2) (k i)).ofLp j_1) * M u v * (c j * ((part (v / 2) (k j)).ofLp i_1 * (part (v % 2) (k j)).ofLp j_1)) = …
  simp [PiLp.inner_apply, Fin.sum_univ_three]; ring

lemma cosh_gram {ι : Type} [Fintype ι] {C : V3} {N : ι → V3} {γ : ι → ℝ} {Λ : ℝ} (hγ : ∀ a, 0 ≤ γ a) (k : Fin n → X)
    (hN : ∀ a, PD (N a)) (hC : PD C) (hD : ∀ a, Gram fun i j => qf C (k i) (k j) - qf (N a) (k i) (k j))
    (h : Psd4 fun u v => Λ * mat2 C u v - ∑ a, γ a * mat2 (N a) u v) (c : Fin n → ℝ) :
    0 ≤ ∑ i, ∑ j, c i * c j * (Λ * (cosh (2 * qf C (k i) (k j)) - 1) - ∑ a, γ a * (cosh (2 * qf (N a) (k i) (k j)) - 1)) := by
  have base : Gram fun i j => Λ * qf C (k i) (k j) ^ 2 - ∑ a, γ a * qf (N a) (k i) (k j) ^ 2 := by
    refine gram_iff.2 ⟨fun i j => by simp only [qf, real_inner_comm (rr _ (k i))], fun c => ?_⟩
    --> ⊢ 0 ≤ ∑ i, ∑ j, c i * c j * (Λ * qf C (k i) (k j) ^ 2 - ∑ a, γ a * qf (N a) (k i) (k j) ^ 2)
    convert h.ker k c using 4
    --> x✝¹ : Fin n;  a✝¹ : x✝¹ ∈ Finset.univ;  x✝ : Fin n;  a✝ : x✝ ∈ Finset.univ
    --> ⊢ Λ * qf C (k x✝¹) (k x✝) ^ 2 - ∑ a, γ a * qf (N a) (k x✝¹) (k x✝) ^ 2 = ker4 (fun u v => Λ * mat2 C u v - ∑ a, γ a * mat2 (N a) u v) (k x✝¹) (k x✝)
    simp only [ker4_mat, ker4, sub_mul, Finset.sum_sub_distrib, Finset.sum_mul, Finset.mul_sum, mul_assoc,
      Finset.sum_comm (s := Finset.univ (α := ι)) (t := Finset.range 4)]
  have s : ∀ x : ℝ, HasSum (fun m : ℕ => (2 * x) ^ (2 * (m + 1)) / (2 * (m + 1)).factorial) (cosh (2 * x) - 1) := fun x => by
    --> x : ℝ  ⊢ HasSum (fun m => (2 * x) ^ (2 * (m + 1)) / ↑(2 * (m + 1)).factorial) (cosh (2 * x) - 1)
    simpa using (hasSum_nat_add_iff' 1).2 (hasSum_cosh (2 * x))
  refine HasSum.nonneg (fun m => ?_) (hasSum_sum fun i _ => hasSum_sum fun j _ =>
    (((s _).mul_left Λ).sub (hasSum_sum fun a _ => (s _).mul_left (γ a))).mul_left (c i * c j))
  --> m : ℕ
  --> ⊢ 0 ≤ ∑ i, ∑ i_1, c i * c i_1 * (Λ * ((2 * qf C (k i) (k i_1)) ^ (2 * (m + 1)) / ↑(2 * (m + 1)).factorial) - ∑ i_2, γ i_2 * ((2 * qf (N i_2) (k i) (k i_1)) ^ (2 * (m + 1)) / ↑(2 * (m + 1)).factorial))
  have g := (Gram.const (c := 2 ^ (2 * (m + 1)) / (2 * (m + 1)).factorial) (by positivity)).mul
    ((base.mul ((Gram.const le_rfl).pow ((hC.gram k).eq fun _ _ => sub_zero _) (2 * m)).1).add (Gram.sum Finset.univ fun a =>
      ((Gram.const (hγ a)).mul (((hN a).gram k).mul ((hN a).gram k))).mul (((hN a).gram k).pow (hD a) (2 * m)).2))
  --> g : Gram fun i j => 2 ^ (2 * (m + 1)) / ↑(2 * (m + 1)).factorial * ((Λ * qf C (k i) (k j) ^ 2 - ∑ a, γ a * qf (N a) (k i) (k j) ^ 2) * qf C (k i) (k j) ^ (2 * m) + ∑ a, γ a * (qf (N a) (k i) (k j) * qf (N a) (k i) (k j)) * (qf C (k i) (k j) ^ (2 * m) - qf (N a) (k i) (k j) ^ (2 * m)))
  refine (gram_iff.1 (g.eq fun i j => ?_)).2 c
  --> i j : Fin n  ⊢ (long)
  rw [sub_mul, Finset.sum_mul, sub_add, ← Finset.sum_sub_distrib, mul_sub, Finset.mul_sum]
  exact congrArg₂ _ (by ring) (Finset.sum_congr rfl fun a _ => by ring)
end

lemma cos_lp {A : Type} [MeasurableSpace A] (μ : Measure A) [IsFiniteMeasure μ] {f : A → ℝ} (m : Measurable f) (p : ENNReal) :
    MemLp (fun x => cos (f x)) p μ := .of_bound (by fun_prop) 1 (ae_of_all _ fun x => abs_cos_le_one _)

lemma cos_total {b : V3} (hb : PD b) {u v : X → ℝ} (hu : Dom u) (ev : ∀ x, u (-x) = u x) (m : Measurable v) (h1 : Integrable v (mu b))
    (h2 : Integrable (fun x => v x ^ 2) (mu b)) (h : ∀ k, ∫ x, v x * cos (om k x) ∂mu b = 0) : ∫ x, u x * v x ∂mu b = 0 := by
  have Z := Zg_pos hb
  --> Z : 0 < Zg b
  have t : ∀ f : X → ℝ, Integrable f (mu b) → Integrable fun x => gs b x * f x := fun f i => by
    --> f : X → ℝ;  i : Integrable f (mu b)  ⊢ Integrable (fun x => gs b x * f x) volume
    rw [mu, wd, integrable_withDensity_iff (by fun_prop) (by simp)] at i
    --> i : Integrable (fun x => f x * (ENNReal.ofReal (gs b x / Zg b)).toReal) volume
    refine (i.mul_const (Zg b)).congr (ae_of_all _ fun x => ?_)
    --> x : X
    --> ⊢ (fun x => f x * (ENNReal.ofReal (gs b x / Zg b)).toReal * Zg b) x = (fun x => gs b x * f x) x
    simp only [ENNReal.toReal_ofReal (div_pos (gs_pos b x) Z).le]; /-> ⊢ f x * (gs b x / Zg b) * Zg b = gs b x * f x -/ field_simp
  have l : L12 fun x => gs b x * v x := ⟨t _ h1, (memLp_two_iff_integrable_sq (t _ h1).1).2
    (((t _ h2).bdd_mul (c := 1) (gs_cont b).aestronglyMeasurable (ae_of_all _ fun x => by simpa [gs] using hb.nn x)).congr
      (ae_of_all _ fun x => by dsimp only; /-> x : X  ⊢ gs b x * (gs b x * v x ^ 2) = (gs b x * v x) ^ 2 -/ ring))⟩
  have z : ∀ p, ⟪FT om (fun x => gs b x * v x) p, FT om u p⟫ = 0 := fun p => by
    --> p : X  ⊢ ⟪FT om (fun x => gs b x * v x) p, FT om u p⟫ = 0
    have a := integral_re (FT_int (om_cont p) l.1)
    --> a : ∫ (x : X), RCLike.re (Complex.exp (-Complex.I * ↑(om p x)) * ↑(gs b x * v x)) = RCLike.re (∫ (x : X), Complex.exp (-Complex.I * ↑(om p x)) * ↑(gs b x * v x))
    have c := integral_im (FT_int (om_cont p) hu.int)
    --> c : ∫ (x : X), RCLike.im (Complex.exp (-Complex.I * ↑(om p x)) * ↑(u x)) = RCLike.im (∫ (x : X), Complex.exp (-Complex.I * ↑(om p x)) * ↑(u x))
    have d := integral_neg_eq_self (fun x => sin (om p x) * u x) volume
    --> d : ∫ (x : X), sin (om p (-x)) * u (-x) = ∫ (x : X), sin (om p x) * u x
    have e := h p
    --> e : ∫ (x : X), v x * cos (om p x) ∂mu b = 0
    rw [← FT] at a c
    --> a : … = RCLike.re (FT om (fun x => gs b x * v x) p)
    --> c : ∫ (x : X), RCLike.im (Complex.exp (-Complex.I * ↑(om p x)) * ↑(u x)) = RCLike.im (FT om u p)
    simp only [RCLike.re_to_complex, re_phase, mul_comm (cos _), mul_assoc] at a
    --> a : ∫ (x : X), gs b x * (v x * cos (om p x)) = (FT om (fun x => gs b x * v x) p).re
    simp [Complex.exp_im, integral_neg] at c
    --> c : -∫ (a : X), sin (om p a) * u a = (FT om u p).im
    simp only [om_neg', sin_neg, ev, neg_mul, integral_neg] at d
    --> d : -∫ (a : X), sin (om p a) * u a = ∫ (x : X), sin (om p x) * u x
    rw [mu_int hb, div_eq_iff Z.ne', a] at e
    --> e : (FT om (fun x => gs b x * v x) p).re = 0 * Zg b
    simp [Complex.inner, e, show (FT om u p).im = 0 by linarith]
  have := (planch6 _ _ l hu.l12).2
  --> this : ∫ (p : X), ⟪FT om (fun x => gs b x * v x) p, FT om u p⟫ = (2 * π) ^ 6 * ∫ (x : X), gs b x * v x * u x
  simp only [z, integral_zero, zero_eq_mul, mul_assoc] at this
  --> this : (2 * π) ^ 6 = 0 ∨ ∫ (x : X), gs b x * (v x * u x) = 0
  simp only [mu_int hb, mul_comm (u _), this.resolve_left (by positivity), zero_div]

theorem poincare {ι : Type} [Fintype ι] {b : V3} (hb : PD b) (i : ι → Fin 3) {ρ γ : ι → ℝ} {Γ : ℝ} (hρ : ∀ a, 0 < ρ a ∧ ρ a < 1)
    (hγ : ∀ a, 0 ≤ γ a) (h : Psd4 fun u v => (∑ a, γ a - Γ) * mat2 (dual b) u v - ∑ a, γ a * mat2 (cov b (i a) (ρ a)) u v)
    {u : X → ℝ} (hu : Dom u) (ev : ∀ x, u (-x) = u x) (h0 : ∫ x, gs b x * u x = 0) :
    Γ * ∫ x, gs b x * u x ^ 2 ≤ ∑ a, γ a / √(ρ a) ^ 3 * ((∫ z, Rem (i a) √(st b (i a) (ρ a)) (gs (mi b (i a) (ρ a))) u z) / 2) := by
  have fin : IsFiniteMeasure (mu b) := isFiniteMeasure_withDensity_ofReal ((gs_int hb).div_const _).2
  have mp := fun a => pw_fst hb (i a) (hρ a)
  --> mp : ∀ (a : ι), MeasurePreserving Prod.fst (wd (pw b (i a) (ρ a))) (mu b) ∧ MeasurePreserving (Yj (i a) √(st b (i a) (ρ a))) (wd (pw b (i a) (ρ a))) (mu b)
  let U := fun a => Lp.compMeasurePreservingₗᵢ (E := ℝ) (p := 2) ℝ _ (mp a).1
  let V := fun a => Lp.compMeasurePreservingₗᵢ (E := ℝ) (p := 2) ℝ _ (mp a).2
  have cl := fun k => cos_lp (mu b) (om_cont k).measurable 2
  --> cl : ∀ (k : X), MemLp (fun x => cos (om k x)) 2 (mu b)
  let e := fun k => (cl k).toLp
  have in1 : ∀ {f g : X → ℝ} (hf : MemLp f 2 (mu b)) (hg : MemLp g 2 (mu b)), ⟪hf.toLp, hg.toLp⟫ = ∫ x, f x * g x ∂mu b := fun hf hg =>
    integral_congr_ae (by filter_upwards [hf.coeFn_toLp, hg.coeFn_toLp] with x p q; /-> hf : MemLp f✝ 2 (mu b);  hg : MemLp g✝ 2 (mu b);  x : X;  p : ↑↑(MemLp.toLp f✝ hf) x = f✝ x;  q : ↑↑(MemLp.toLp g✝ hg) x = g✝ x  ⊢ ⟪↑↑(MemLp.toLp f✝ hf) x, ↑↑(MemLp.toLp g✝ hg) x⟫ = f✝ x * g✝ x -/ simp [p, q, mul_comm])
  have in2 : ∀ a {f g : X → ℝ} (hf : MemLp f 2 (mu b)) (hg : MemLp g 2 (mu b)), ⟪U a hf.toLp, V a hg.toLp⟫ =
      ∫ z, f z.1 * g (Yj (i a) √(st b (i a) (ρ a)) z) ∂wd (pw b (i a) (ρ a)) := fun a f g hf hg =>
    integral_congr_ae (by
      --> a : ι;  f g : X → ℝ;  hf : MemLp f 2 (mu b);  hg : MemLp g 2 (mu b)
      --> ⊢ (fun a_1 => ⟪↑↑((U a) (MemLp.toLp f hf)) a_1, ↑↑((V a) (MemLp.toLp g hg)) a_1⟫) =ᵐ[wd (pw b (i a) (ρ a))] fun z => f z.1 * g (Yj (i a) (√(st b (i a) (ρ a))) z)
      filter_upwards [(hf.comp_measurePreserving (mp a).1).coeFn_toLp, (hg.comp_measurePreserving (mp a).2).coeFn_toLp] with x p q
      --> x : X × Space;  p : ↑↑(MemLp.toLp (f ∘ Prod.fst) ⋯) x = (f ∘ Prod.fst) x
      --> q : ↑↑(MemLp.toLp (g ∘ Yj (i a) √(st b (i a) (ρ a))) ⋯) x = (g ∘ Yj (i a) √(st b (i a) (ρ a))) x
      --> ⊢ ⟪↑↑((U a) (MemLp.toLp f hf)) x, ↑↑((V a) (MemLp.toLp g hg)) x⟫ = f x.1 * g (Yj (i a) (√(st b (i a) (ρ a))) x)
      exact (mul_comm _ _).trans (congrArg₂ (· * ·) p q))
  have cc : ∀ x y, cos x * cos y = (cos (x + y) + cos (x + -y)) / 2 := fun x y => by simp [cos_add]
  have e1 : ∀ k q, ⟪e k, e q⟫ = gs (dual b) k * gs (dual b) q * cosh (2 * qf (dual b) k q) := fun k q => by
    --> k q : X  ⊢ ⟪e k, e q⟫ = gs (dual b) k * gs (dual b) q * cosh (2 * qf (dual b) k q)
    simp only [e, in1, cc, ← om_neg, ← om_add]
    --> ⊢ ∫ (x : X), (cos (om (k + q) x) + cos (om (k + -q) x)) / 2 ∂mu b = …
    rw [integral_div, integral_add ((cl _).integrable one_le_two) ((cl _).integrable one_le_two), mu_cos hb, mu_cos hb, cosh_eq, add_comm]
    --> ⊢ (gs (dual b) (k + -q) + gs (dual b) (k + q)) / 2 = gs (dual b) k * gs (dual b) q * ((rexp (2 * qf (dual b) k q) + rexp (-(2 * qf (dual b) k q))) / 2)
    simp only [gs, ← mul_div_assoc, mul_add, ← exp_add]
    --> ⊢ (rexp (-qf (dual b) (k + -q) (k + -q)) + rexp (-qf (dual b) (k + q) (k + q))) / 2 = (rexp (-qf (dual b) k k + -qf (dual b) q q + 2 * qf (dual b) k q) + rexp (-qf (dual b) k k + -qf (dual b) q q + -(2 * qf (dual b) k q))) / 2
    congr 3 <;> simp only [qf, Fin.sum_univ_three, rr_add, rr_neg, inner_add_left, inner_add_right, inner_neg_left, inner_neg_right,
      real_inner_comm (rr _ k) (rr _ q)] <;> ring
  have e0 : ∀ k, ⟪e 0, e k⟫ = gs (dual b) k := fun k => by simp [e1, gs, qf]
  have e2 : ∀ a k q, ⟪U a (e k), V a (e q)⟫ = gs (dual b) k * gs (dual b) q * cosh (2 * qf (cov b (i a) (ρ a)) k q) := fun a k q => by
    --> a : ι;  k q : X
    --> ⊢ ⟪(U a) (e k), (V a) (e q)⟫ = gs (dual b) k * gs (dual b) q * cosh (2 * qf (cov b (i a) (ρ a)) k q)
    have p := pw_cos hb (i a) (hρ a) k
    --> p : ∀ (q : X), ∫ (z : X × Space), cos (om k z.1 + om q (Yj (i a) (√(st b (i a) (ρ a))) z)) ∂wd (pw b (i a) (ρ a)) = gs (dual b) k * gs (dual b) q * rexp (-(2 * qf (cov b (i a) (ρ a)) k q))
    have j := fun q => Integrable.of_integral_ne_zero ((p q).trans_ne (by unfold gs; /-> ⊢ rexp (-qf (dual b) k k) * rexp (-qf (dual b) q q) * rexp (-(2 * qf (cov b (i a) (ρ a)) k q)) ≠ 0 -/ positivity))
    --> j : ∀ (q : X), Integrable (fun a_1 => cos (om k a_1.1 + om q (Yj (i a) (√(st b (i a) (ρ a))) a_1))) (wd (pw b (i a) (ρ a)))
    simp only [e, in2, cc, ← om_neg]
    --> ⊢ ∫ (z : X × Space), (cos (om k z.1 + om q (Yj (i a) (√(st b (i a) (ρ a))) z)) + cos (om k z.1 + om (-q) (Yj (i a) (√(st b (i a) (ρ a))) z))) / 2 ∂wd (pw b (i a) (ρ a)) = …
    rw [integral_div, integral_add (j _) (j _), p, p, cosh_eq, gs_neg]
    --> ⊢ (gs (dual b) k * gs (dual b) q * rexp (-(2 * qf (cov b (i a) (ρ a)) k q)) + gs (dual b) k * gs (dual b) q * rexp (-(2 * qf (cov b (i a) (ρ a)) k (-q)))) / 2 = gs (dual b) k * gs (dual b) q * ((rexp (2 * qf (cov b (i a) (ρ a)) k q) + rexp (-(2 * qf (cov b (i a) (ρ a)) k q))) / 2)
    simp [qf, rr_neg]; /-> ⊢ (gs (dual b) k * gs (dual b) q * rexp (-(2 * ∑ l, cov b (i a) (ρ a) l * ⟪rr l k, rr l q⟫)) + gs (dual b) k * gs (dual b) q * rexp (2 * ∑ x, cov b (i a) (ρ a) x * ⟪rr x k, rr x q⟫)) / 2 = gs (dual b) k * gs (dual b) q * ((rexp (2 * ∑ l, cov b (i a) (ρ a) l * ⟪rr l k, rr l q⟫) + rexp (-(2 * ∑ l, cov b (i a) (ρ a) l * ⟪rr l k, rr l q⟫))) / 2) -/ ring
  let F := fun v : Lp ℝ 2 (mu b) => (∑ a, γ a - Γ) * (⟪v, v⟫ - ⟪e 0, v⟫ * ⟪e 0, v⟫) - ∑ a, γ a * (⟪U a v, V a v⟫ - ⟪e 0, v⟫ * ⟪e 0, v⟫)
  have span : ∀ v ∈ Submodule.span ℝ (range e), 0 ≤ F v := fun v hv => by
    --> v : ↥(Lp ℝ 2 (mu b));  hv : v ∈ Submodule.span ℝ (range e)  ⊢ 0 ≤ F v
    obtain ⟨n, c, g, rfl⟩ := Submodule.mem_span_set'.1 hv
    --> n : ℕ;  c : Fin n → ℝ;  g : Fin n → ↑(range e);  hv : ∑ i, c i • ↑(g i) ∈ Submodule.span ℝ (range e)
    --> ⊢ 0 ≤ F (∑ i, c i • ↑(g i))
    choose k hk using fun j => (g j).2
    --> k : Fin n → X;  hk : ∀ (j : Fin n), e (k j) = ↑(g j)
    have D0 := hb.1
    --> D0 : 0 < det b
    have pd : ∀ i ρ, 0 < ρ → PD (cov b i ρ) := fun i ρ h => by
      --> hρ : ∀ (a : ι), 0 < ρ✝ a ∧ ρ✝ a < 1
      --> h✝ : Psd4 fun u v => (∑ a, γ a - Γ) * mat2 (dual b) u v - ∑ a, γ a * mat2 (cov b (i✝ a) (ρ✝ a)) u v
      --> mp : ∀ (a : ι), MeasurePreserving Prod.fst (wd (pw b (i✝ a) (ρ✝ a))) (mu b) ∧ MeasurePreserving (Yj (i✝ a) √(st b (i✝ a) (ρ✝ a))) (wd (pw b (i✝ a) (ρ✝ a))) (mu b)
      --> U V : (a : ι) → ↥(Lp ℝ 2 (mu b)) →ₗᵢ[ℝ] ↥(Lp ℝ 2 (wd (pw b (i✝ a) (ρ✝ a))))
      --> in2 : ∀ (a : ι) {f g : X → ℝ} (hf : MemLp f 2 (mu b)) (hg : MemLp g 2 (mu b)), … = ∫ (z : X × Space), f z.1 * g (Yj (i✝ a) (√(st b (i✝ a) (ρ✝ a))) z) ∂wd (pw b (i✝ a) (ρ✝ a))
      --> e2 : ∀ (a : ι) (k q : X), ⟪(U a) (e k), (V a) (e q)⟫ = gs (dual b) k * gs (dual b) q * cosh (2 * qf (cov b (i✝ a) (ρ✝ a)) k q)
      --> i : Fin 3;  ρ : ℝ;  h : 0 < ρ  ⊢ PD (cov b i ρ)
      have B0 := hb.2 i
      --> B0 : 0 < bb b i
      have : bb (cov b i ρ) i = bb b i / (4 * det b) := by simp [bb, cov, dual, add_div]
      refine .of i (lt_of_lt_of_eq (b := ρ / (16 * det b)) (by positivity) ?_) (by rw [this]; /-> ⊢ 0 < bb b i / (4 * det b) -/ positivity)
      --> ⊢ ρ / (16 * det b) = det (cov b i ρ)
      rw [det_cyc i (cov _ _ _), this]; simp [cov, dual]; field_simp; rw [det_cyc i]; /-> ⊢ ρ * (b i * bb b i + b (i + 1) * b (i + 2)) * 4 ^ 2 = 16 * (b i * bb b i - (b i * bb b i + b (i + 1) * b (i + 2)) * (1 - ρ) + b (i + 1) * b (i + 2)) -/ ring
    refine (cosh_gram hγ k (fun a => pd _ _ (hρ a).1) (by unfold cov at pd; simpa using pd 0 1 one_pos) (fun a =>
      ((Gram.const (div_nonneg (sub_nonneg.2 (hρ a).2.le) (mul_pos four_pos (hb.2 (i a))).le)).mul (Gram.inner fun j => rr (i a) (k j))).eq
        fun _ _ => by simp [qf, cov, sub_mul]) h fun j => c j * gs (dual b) (k j)).trans_eq ?_
    --> ⊢ ∑ i_1, ∑ j, c i_1 * gs (dual b) (k i_1) * (c j * gs (dual b) (k j)) * ((∑ a, γ a - Γ) * (cosh (2 * qf (dual b) (k i_1) (k j)) - 1) - ∑ a, γ a * (cosh (2 * qf (cov b (i a) (ρ a)) (k i_1) (k j)) - 1)) = F (∑ i, c i • ↑(g i))
    simp only [F, ← hk, map_sum, map_smul, sum_inner]
    --> ⊢ … = (∑ a, γ a - Γ) * (∑ i, ⟪c i • e (k i), ∑ x, c x • e (k x)⟫ - ⟪e 0, ∑ x, c x • e (k x)⟫ * ⟪e 0, ∑ x, c x • e (k x)⟫) - ∑ x, γ x * (∑ i_1, ⟪c i_1 • (U x) (e (k i_1)), ∑ x_1, c x_1 • (V x) (e (k x_1))⟫ - ⟪e 0, ∑ x, c x • e (k x)⟫ * ⟪e 0, ∑ x, c x • e (k x)⟫)
    simp only [inner_sum, real_inner_smul_left, real_inner_smul_right, e0, e2]
    --> ⊢ … = (∑ a, γ a - Γ) * (∑ x, ∑ x_1, c x_1 * (c x * ⟪e (k x), e (k x_1)⟫) - (∑ x, c x * gs (dual b) (k x)) * ∑ x, c x * gs (dual b) (k x)) - ∑ x, γ x * (∑ x_1, ∑ x_2, c x_2 * (c x_1 * (gs (dual b) (k x_1) * gs (dual b) (k x_2) * cosh (2 * qf (cov b (i x) (ρ x)) (k x_1) (k x_2)))) - (∑ x, c x * gs (dual b) (k x)) * ∑ x, c x * gs (dual b) (k x))
    simp only [e1, Finset.sum_mul_sum, ← Finset.sum_sub_distrib]
    --> ⊢ … = (∑ a, γ a - Γ) * ∑ x, ∑ x_1, (c x_1 * (c x * (gs (dual b) (k x) * gs (dual b) (k x_1) * cosh (2 * qf (dual b) (k x) (k x_1)))) - c x * gs (dual b) (k x) * (c x_1 * gs (dual b) (k x_1))) - ∑ x, γ x * ∑ x_1, ∑ x_2, (… - c x_1 * gs (dual b) (k x_1) * (c x_2 * gs (dual b) (k x_2)))
    simp only [Finset.mul_sum, Finset.sum_comm (s := Finset.univ (α := ι)) (t := Finset.univ (α := Fin n)), ← Finset.sum_sub_distrib]
    --> ⊢ … = ∑ x, ∑ x_1, ((∑ a, γ a - Γ) * … - ∑ x_2, γ x_2 * (c x_1 * (c x * (gs (dual b) (k x) * gs (dual b) (k x_1) * cosh (2 * qf (cov b (i x_2) (ρ x_2)) (k x) (k x_1)))) - c x * gs (dual b) (k x) * (c x_1 * gs (dual b) (k x_1))))
    refine Finset.sum_congr rfl fun j _ => Finset.sum_congr rfl fun l _ => ?_
    --> j : Fin n;  x✝¹ : j ∈ Finset.univ;  l : Fin n;  x✝ : l ∈ Finset.univ  ⊢ (long)
    rw [mul_sub, Finset.mul_sum]
    exact congrArg₂ _ (by ring) (Finset.sum_congr rfl fun a _ => by ring)
  have ul : MemLp u 2 (mu b) := .of_bound hu.1.aestronglyMeasurable _ (ae_of_all _ hu.bdd.choose_spec)
  have mem : ul.toLp ∈ (Submodule.span ℝ (range e)).topologicalClosure := by
    rw [← Submodule.orthogonal_orthogonal_eq_closure]
    --> ⊢ MemLp.toLp u ul ∈ (Submodule.span ℝ (range e))ᗮᗮ
    intro v hv
    --> v : ↥(Lp ℝ 2 (mu b));  hv : v ∈ (Submodule.span ℝ (range e))ᗮ  ⊢ ⟪v, MemLp.toLp u ul⟫ = 0
    rw [real_inner_comm, ← Lp.toLp_coeFn v (Lp.memLp v), in1]
    --> ⊢ ∫ (x : X), u x * ↑↑v x ∂mu b = 0
    refine cos_total hb hu ev (Lp.stronglyMeasurable v).measurable ((Lp.memLp v).integrable one_le_two) (Lp.memLp v).integrable_sq fun k => ?_
    --> k : X  ⊢ ∫ (x : X), ↑↑v x * cos (om k x) ∂mu b = 0
    rw [← in1 (Lp.memLp v) (cl k), Lp.toLp_coeFn, real_inner_comm]
    --> ⊢ ⟪MemLp.toLp (fun x => cos (om k x)) ⋯, v⟫ = 0
    exact hv _ (Submodule.subset_span ⟨k, rfl⟩)
  have pos : 0 ≤ F ul.toLp := closure_minimal (t := {v | 0 ≤ F v}) span (isClosed_le continuous_const (by fun_prop)) mem
  have z : ⟪e 0, ul.toLp⟫ = 0 := by simp [e, in1, mu_int hb, h0, -MemLp.toLp_const]
  have Z := Zg_pos hb
  --> Z : 0 < Zg b
  have d : ∀ a, ⟪U a ul.toLp, V a ul.toLp⟫ = ⟪ul.toLp, ul.toLp⟫ -
      (∫ z, Rem (i a) √(st b (i a) (ρ a)) (gs (mi b (i a) (ρ a))) u z) / (√(ρ a) ^ 3 * Zg b) / 2 := fun a => by
    --> a : ι
    --> ⊢ ⟪(U a) (MemLp.toLp u ul), (V a) (MemLp.toLp u ul)⟫ = ⟪MemLp.toLp u ul, MemLp.toLp u ul⟫ - … / (√(ρ a) ^ 3 * Zg b) / 2
    have l := (ul.comp_measurePreserving (mp a).1).sub (ul.comp_measurePreserving (mp a).2)
    --> l : MemLp (u ∘ Prod.fst - u ∘ Yj (i a) √(st b (i a) (ρ a))) 2 (wd (pw b (i a) (ρ a)))
    have : ⟪U a ul.toLp - V a ul.toLp, U a ul.toLp - V a ul.toLp⟫ = ∫ z, (u z.1 - u (Yj (i a) √(st b (i a) (ρ a)) z)) ^ 2 ∂wd (pw b (i a) (ρ a)) :=
      integral_congr_ae (by filter_upwards [l.coeFn_toLp] with x p; /-> x : X × Space;  p : ↑↑(MemLp.toLp (u ∘ Prod.fst - u ∘ Yj (i a) √(st b (i a) (ρ a))) l) x = (u ∘ Prod.fst - u ∘ Yj (i a) √(st b (i a) (ρ a))) x  ⊢ ⟪↑↑((U a) (MemLp.toLp u ul) - (V a) (MemLp.toLp u ul)) x, ↑↑((U a) (MemLp.toLp u ul) - (V a) (MemLp.toLp u ul)) x⟫ = (u x.1 - u (Yj (i a) (√(st b (i a) (ρ a))) x)) ^ 2 -/ exact (congrArg₂ (· * ·) p p).trans (pow_two _).symm)
    rw [real_inner_sub_sub_self, (U a).inner_map_map, (V a).inner_map_map, pw_int hb _ (hρ a)] at this
    --> this : ⟪MemLp.toLp u ul, MemLp.toLp u ul⟫ - 2 * ⟪(U a) (MemLp.toLp u ul), (V a) (MemLp.toLp u ul)⟫ + ⟪MemLp.toLp u ul, MemLp.toLp u ul⟫ = ∫ (z : X × Space), pw b (i a) (ρ a) z * …
    simp only [pw, div_mul_eq_mul_div, integral_div] at this
    --> this : … = (∫ (a_1 : X × Space), ga a_1.2 * gs (mi b (i a) (ρ a)) a_1.1 * gs (mi b (i a) (ρ a)) (Yj (i a) (√(st b (i a) (ρ a))) a_1) * (u a_1.1 - u (Yj (i a) (√(st b (i a) (ρ a))) a_1)) ^ 2) / (√(ρ a) ^ 3 * Zg b)
    unfold Rem; /-> ⊢ … = ⟪MemLp.toLp u ul, MemLp.toLp u ul⟫ - (∫ (z : X × Space), ga z.2 * gs (mi b (i a) (ρ a)) z.1 * gs (mi b (i a) (ρ a)) (Yj (i a) (√(st b (i a) (ρ a))) z) * (u z.1 - u (Yj (i a) (√(st b (i a) (ρ a))) z)) ^ 2) / (√(ρ a) ^ 3 * Zg b) / 2 -/ linarith
  simp only [F, z, d, in1 ul ul, mu_int hb, ← pow_two, mul_sub, Finset.sum_sub_distrib, ← Finset.sum_mul] at pos
  --> pos : 0 ≤ (∑ a, γ a - Γ) * ((∫ (x : X), gs b x * u x ^ 2) / Zg b) - (∑ a, γ a - Γ) * 0 ^ 2 - ((∑ a, γ a) * ((∫ (x : X), gs b x * u x ^ 2) / Zg b) - ∑ x, γ x * ((∫ (z : X × Space), Rem (i x) (√(st b (i x) (ρ x))) (gs (mi b (i x) (ρ x))) u z) / (√(ρ x) ^ 3 * Zg b) / 2) - (∑ a, γ a) * 0 ^ 2)
  rw [← div_le_div_iff_of_pos_right Z, Finset.sum_div]
  --> ⊢ (Γ * ∫ (x : X), gs b x * u x ^ 2) / Zg b ≤ ∑ i_1, γ i_1 / √(ρ i_1) ^ 3 * ((∫ (z : X × Space), Rem (i i_1) (√(st b (i i_1) (ρ i_1))) (gs (mi b (i i_1) (ρ i_1))) u z) / 2) / Zg b
  refine le_of_le_of_eq (b := ∑ a, γ a * ((∫ z, Rem (i a) √(st b (i a) (ρ a)) (gs (mi b (i a) (ρ a))) u z) / (√(ρ a) ^ 3 * Zg b) / 2)) ?_
    (Finset.sum_congr rfl fun a _ => by ring)
  --> ⊢ … ≤ ∑ a, γ a * ((∫ (z : X × Space), Rem (i a) (√(st b (i a) (ρ a))) (gs (mi b (i a) (ρ a))) u z) / (√(ρ a) ^ 3 * Zg b) / 2)
  rw [mul_div_assoc]; /-> ⊢ Γ * ((∫ (x : X), gs b x * u x ^ 2) / Zg b) ≤ … -/ linarith

/-! Gaussian means of the kinetic energy and its inverse: the trapezoidal rule, and Taylor polynomials. -/

lemma Gamma_line (t : ℝ) : ‖Complex.Gamma (1 / 2 + t * Complex.I)‖ ≤ 2 * √π * exp (-(π * |t| / 2)) := by
  have h := Complex.Gamma_mul_Gamma_one_sub (1 / 2 + t * Complex.I)
  --> h : Complex.Gamma (1 / 2 + ↑t * Complex.I) * Complex.Gamma (1 - (1 / 2 + ↑t * Complex.I)) = ↑π / Complex.sin (↑π * (1 / 2 + ↑t * Complex.I))
  rw [show 1 - (1 / 2 + t * Complex.I) = (starRingEnd ℂ) (1 / 2 + t * Complex.I) by simp [map_ofNat]; ring, Complex.Gamma_conj,
    Complex.mul_conj', show π * (1 / 2 + t * Complex.I) = π * t * Complex.I + π / 2 by ring, Complex.sin_add_pi_div_two, Complex.cos_mul_I] at h
  --> h : ↑‖Complex.Gamma (1 / 2 + ↑t * Complex.I)‖ ^ 2 = ↑π / Complex.cosh (↑π * ↑t)
  have h2 : ‖Complex.Gamma (1 / 2 + t * Complex.I)‖ ^ 2 = π / cosh (π * t) := Complex.ofReal_injective (by push_cast; /-> ⊢ ↑‖Complex.Gamma (1 / 2 + ↑t * Complex.I)‖ ^ 2 = ↑π / Complex.cosh (↑π * ↑t) -/ exact h)
  refine le_of_sq_le_sq ?_ (by positivity)
  --> ⊢ ‖Complex.Gamma (1 / 2 + ↑t * Complex.I)‖ ^ 2 ≤ (2 * √π * rexp (-(π * |t| / 2))) ^ 2
  rw [h2, ← cosh_abs, abs_mul, abs_of_pos pi_pos, div_le_iff₀ (cosh_pos _), cosh_eq, mul_pow, mul_pow, sq_sqrt pi_pos.le]
  --> ⊢ π ≤ 2 ^ 2 * π * rexp (-(π * |t| / 2)) ^ 2 * ((rexp (π * |t|) + rexp (-(π * |t|))) / 2)
  have : exp (-(π * |t| / 2)) ^ 2 * exp (π * |t|) = 1 := by rw [pow_two, ← exp_add, ← exp_add, exp_eq_one_iff]; /-> ⊢ -(π * |t| / 2) + -(π * |t| / 2) + π * |t| = 0 -/ ring
  have p : 0 ≤ π * exp (-(π * |t| / 2)) ^ 2 * exp (-(π * |t|)) := by positivity
  nlinarith [pi_pos]

open FourierTransform in
lemma poisson {h : ℝ} (hh : 0 < h) (x : ℝ) : ∃ S, HasSum (fun n : ℤ => h / √π * exp ((x + h * n) / 2 - exp (x + h * n))) S ∧
    |S - 1| ≤ 4 * exp (-(π ^ 2 / h)) / (1 - exp (-(π ^ 2 / h))) := by
  set q := exp (-(π ^ 2 / h))
  --> ⊢ ∃ S, HasSum (fun n => h / √π * rexp ((x + h * ↑n) / 2 - rexp (x + h * ↑n))) S ∧ |S - 1| ≤ 4 * q / (1 - q)
  have q0 : 0 < q := exp_pos _
  have q1 : q < 1 := exp_lt_one_iff.2 (neg_lt_zero.2 (by positivity))
  let f : ℝ → ℂ := fun t => (h / √π * exp (h * t / 2 - exp (h * t)) : ℝ)
  have ft : ∀ w : ℝ, 𝓕 f w = Complex.Gamma (1 / 2 + (-(2 * π * w / h) : ℝ) * Complex.I) / (√π : ℝ) := fun w => by
    --> w : ℝ  ⊢ 𝓕 f w = Complex.Gamma (1 / 2 + ↑(-(2 * π * w / h)) * Complex.I) / ↑√π
    rw [Complex.Gamma_eq_integral (by simp), Complex.GammaIntegral_eq_mellin, mellin_eq_fourier, Real.fourier_eq', Real.fourier_eq', ← integral_div]
    --> ⊢ ∫ (v : ℝ), Complex.exp (↑(-2 * π * ⟪v, w⟫) * Complex.I) • f v = ∫ (a : ℝ), Complex.exp (↑(-2 * π * ⟪a, ….im / (2 * π)⟫) * Complex.I) • rexp (-(1 / 2 + ↑(-(2 * π * w / h)) * Complex.I).re * a) • ↑(rexp (-rexp (-a))) / ↑√π
    have s := fun g : ℝ → ℂ => (Measure.integral_comp_mul_left g (-h))
    --> s : ∀ (g : ℝ → ℂ), ∫ (x : ℝ), g (-h * x) = |(-h)⁻¹| • ∫ (y : ℝ), g y
    simp only [abs_inv, abs_neg, abs_of_pos hh, eq_inv_smul_iff₀ hh.ne'] at s
    --> s : ∀ (g : ℝ → ℂ), h • ∫ (x : ℝ), g (-h * x) = ∫ (y : ℝ), g y
    refine Eq.trans ?_ (s _)
    --> ⊢ … = h • ∫ (x : ℝ), Complex.exp (↑(-2 * π * ⟪-h * x, …⟫) * Complex.I) • rexp (… * (-h * x)) • ↑(rexp (-rexp (-(-h * x)))) / ↑√π
    rw [← integral_smul]; congr 1; ext t
    --> t : ℝ
    --> ⊢ Complex.exp (↑(-2 * π * ⟪t, w⟫) * Complex.I) • f t = h • (Complex.exp (↑(-2 * π * ⟪-h * t, …⟫) * Complex.I) • rexp (… * (-h * t)) • ↑(rexp (-rexp (-(-h * t)))) / ↑√π)
    have a : ∀ y : ℝ, (1 / 2 + y * Complex.I).re = 1 / 2 ∧ (1 / 2 + y * Complex.I).im = y := by simp
    simp only [a, f, RCLike.inner_apply, conj_trivial]
    --> ⊢ Complex.exp (↑(-2 * π * (w * t)) * Complex.I) • ↑(h / √π * rexp (h * t / 2 - rexp (h * t))) = h • (Complex.exp (↑(-2 * π * (-(2 * π * w / h) / (2 * π) * (-h * t))) * Complex.I) • rexp (-(1 / 2) * (-h * t)) • ↑(rexp (-rexp (-(-h * t)))) / ↑√π)
    rw [show -(2 * π * w / h) / (2 * π) * (-h * t) = w * t by field_simp, show -(1 / 2) * (-h * t) = h * t / 2 by ring, sub_eq_add_neg, exp_add]
    --> ⊢ … • ↑(h / √π * (rexp (h * t / 2) * rexp (-rexp (h * t)))) = h • (Complex.exp (↑(-2 * π * (w * t)) * Complex.I) • rexp (h * t / 2) • ↑(rexp (-rexp (-(-h * t)))) / ↑√π)
    simp; /-> ⊢ Complex.exp (-(2 * ↑π * (↑w * ↑t) * Complex.I)) * (↑h / ↑√π * (Complex.exp (↑h * ↑t / 2) * Complex.exp (-Complex.exp (↑h * ↑t)))) = ↑h * (Complex.exp (-(2 * ↑π * (↑w * ↑t) * Complex.I)) * (Complex.exp (↑h * ↑t / 2) * Complex.exp (-Complex.exp (↑h * ↑t))) / ↑√π) -/ ring
  have bd : ∀ w : ℝ, ‖𝓕 f w‖ ≤ 2 * exp (|w| * -(π ^ 2 / h)) := fun w => by
    --> w : ℝ  ⊢ ‖𝓕 f w‖ ≤ 2 * rexp (|w| * -(π ^ 2 / h))
    rw [ft, norm_div, Complex.norm_real, norm_of_nonneg (sqrt_nonneg _)]
    --> ⊢ ‖Complex.Gamma (1 / 2 + ↑(-(2 * π * w / h)) * Complex.I)‖ / √π ≤ 2 * rexp (|w| * -(π ^ 2 / h))
    grw [Gamma_line]
    --> ⊢ 2 * √π * rexp (-(π * |(-(2 * π * w / h))| / 2)) / √π ≤ 2 * rexp (|w| * -(π ^ 2 / h))
    rw [abs_neg, abs_div, abs_mul, abs_of_pos two_pi_pos, abs_of_pos hh]; apply le_of_eq; /-> ⊢ 2 * √π * rexp (-(π * (2 * π * |w| / h) / 2)) / √π = 2 * rexp (|w| * -(π ^ 2 / h)) -/ field_simp
  have O : f =O[cocompact ℝ] fun t : ℝ => |t| ^ (-2 : ℝ) := by
    refine Asymptotics.IsBigO.trans (.of_bound (h / √π) (.of_forall fun t => ?_))
      ((isLittleO_exp_neg_mul_rpow_atTop (half_pos hh) (-2)).isBigO.comp_tendsto (tendsto_norm_cocompact_atTop (E := ℝ)))
    --> t : ℝ  ⊢ ‖f t‖ ≤ h / √π * ‖((fun x => rexp (-(h / 2) * x)) ∘ abs) t‖
    simp only [f, Complex.norm_real, Function.comp]
    --> ⊢ ‖h / √π * rexp (h * t / 2 - rexp (h * t))‖ ≤ h / √π * ‖rexp (-(h / 2) * |t|)‖
    rw [norm_of_nonneg (by positivity), norm_of_nonneg (exp_pos _).le]; gcongr
    --> ⊢ h * t / 2 - rexp (h * t) ≤ -(h / 2) * |t|
    rcases abs_choice t with e | e <;> rw [e] <;> linarith [add_one_le_exp (h * t), exp_pos (h * t)]
  have g := (hasSum_geometric_of_lt_one q0.le q1).mul_left (2 * q)
  --> g : HasSum (fun i => 2 * q * q ^ i) (2 * q * (1 - q)⁻¹)
  have b1 : ∀ (n : ℕ) (w : ℝ), |w| = n + 1 → ‖𝓕 f w‖ ≤ 2 * q * q ^ n := fun n w e =>
    (bd w).trans_eq (by rw [e, add_mul, exp_add, exp_nat_mul, one_mul]; /-> n : ℕ;  w : ℝ;  e : |w| = ↑n + 1  ⊢ 2 * (rexp (-(π ^ 2 / h)) ^ n * rexp (-(π ^ 2 / h))) = 2 * q * q ^ n -/ ring)
  have bp := fun n : ℕ => b1 n ((n + 1 : ℤ) : ℝ) (by push_cast; /-> n : ℕ  ⊢ |↑n + 1| = ↑n + 1 -/ exact abs_of_pos (by positivity))
  --> bp : ∀ (n : ℕ), ‖𝓕 f ↑(↑n + 1)‖ ≤ 2 * q * q ^ n
  have bn := fun n : ℕ => b1 n ((-(n + 1) : ℤ) : ℝ) (by push_cast; rw [abs_neg]; exact abs_of_pos (by positivity))
  --> bn : ∀ (n : ℕ), ‖𝓕 f ↑(-(↑n + 1))‖ ≤ 2 * q * q ^ n
  have P := Real.tsum_eq_tsum_fourier_of_rpow_decay_of_summable (f := f) (by fun_prop) one_lt_two O
    (.of_add_one_of_neg_add_one (g.summable.of_norm_bounded bp) (g.summable.of_norm_bounded bn)) (x / h)
  --> P : ∑' (n : ℤ), f (x / h + ↑n) = ∑' (n : ℤ), 𝓕 f ↑n * (_root_.fourier n) ↑(x / h)
  have nf : ∀ n : ℤ, ‖𝓕 f n * fourier n ((x / h : ℝ) : UnitAddCircle)‖ = ‖𝓕 f n‖ := fun n => by
    --> n : ℤ  ⊢ ‖𝓕 f ↑n * (_root_.fourier n) ↑(x / h)‖ = ‖𝓕 f ↑n‖
    rw [norm_mul, fourier_apply, Circle.norm_coe, mul_one]
  have cp := fun n => (nf _).trans_le (bp n)
  --> cp : ∀ (n : ℕ), ‖𝓕 f ↑(↑n + 1) * (_root_.fourier (↑n + 1)) ↑(x / h)‖ ≤ 2 * q * q ^ n
  have cn := fun n => (nf _).trans_le (bn n)
  --> cn : ∀ (n : ℕ), ‖𝓕 f ↑(-(↑n + 1)) * (_root_.fourier (-(↑n + 1))) ↑(x / h)‖ ≤ 2 * q * q ^ n
  have z : 𝓕 f 0 = 1 := by
    rw [ft, div_eq_one_iff_eq (by norm_cast; positivity), ← Gamma_one_half_eq, ← Complex.Gamma_ofReal]; /-> ⊢ Complex.Gamma (1 / 2 + ↑(-(2 * π * 0 / h)) * Complex.I) = Complex.Gamma ↑(1 / 2) -/ simp
  rw [tsum_of_add_one_of_neg_add_one (f := fun n : ℤ => 𝓕 f n * fourier n ((x / h : ℝ) : UnitAddCircle))
    (g.summable.of_norm_bounded cp) (g.summable.of_norm_bounded cn), Int.cast_zero, z, _root_.fourier_zero, mul_one, add_right_comm] at P
  --> P : ∑' (n : ℤ), f (x / h + ↑n) = ∑' (n : ℕ), 𝓕 f ↑(↑n + 1) * (_root_.fourier (↑n + 1)) ↑(x / h) + ∑' (n : ℕ), 𝓕 f ↑(-(↑n + 1)) * (_root_.fourier (-(↑n + 1))) ↑(x / h) + 1
  have e : ∀ n : ℤ, h * (x / h + n) = x + h * n := fun n => by field_simp
  conv_lhs at P => simp only [f, e, ← Complex.ofReal_tsum]
  --> P : ↑(∑' (a : ℤ), h / √π * rexp ((x + h * ↑a) / 2 - rexp (x + h * ↑a))) = …
  refine ⟨_, Summable.hasSum (.mul_left _ ?_), ?_⟩
  --> ⊢ Summable fun n => rexp ((x + h * ↑n) / 2 - rexp (x + h * ↑n))
  · have s := summable_exp_nat_mul_iff.2 (neg_lt_zero.2 (half_pos hh))
    --> s : Summable fun n => rexp (↑n * -(h / 2))
    refine .of_nat_of_neg ((s.mul_left (exp (-x / 2))).of_nonneg_of_le (fun _ => (exp_pos _).le) fun n => ?_)
      ((s.mul_left (exp (x / 2))).of_nonneg_of_le (fun _ => (exp_pos _).le) fun n => ?_) <;> rw [← exp_add, exp_le_exp] <;> push_cast
    --> n : ℕ  ⊢ (x + h * ↑n) / 2 - rexp (x + h * ↑n) ≤ -x / 2 + ↑n * -(h / 2)
    · linarith [add_one_le_exp (x + h * n)]
    --> n : ℕ  ⊢ (x + h * -↑n) / 2 - rexp (x + h * -↑n) ≤ x / 2 + ↑n * -(h / 2)
    · linarith [exp_pos (x + h * -n)]
  --> ⊢ |∑' (b : ℤ), h / √π * rexp ((x + h * ↑b) / 2 - rexp (x + h * ↑b)) - 1| ≤ 4 * q / (1 - q)
  rw [← Real.norm_eq_abs, ← Complex.norm_real, Complex.ofReal_sub, P, Complex.ofReal_one, add_sub_cancel_right]
  --> ⊢ ‖∑' (n : ℕ), 𝓕 f ↑(↑n + 1) * (_root_.fourier (↑n + 1)) ↑(x / h) + ∑' (n : ℕ), 𝓕 f ↑(-(↑n + 1)) * (_root_.fourier (-(↑n + 1))) ↑(x / h)‖ ≤ 4 * q / (1 - q)
  exact (norm_add_le_of_le (tsum_of_norm_bounded g cp) (tsum_of_norm_bounded g cn)).trans_eq (by ring)

lemma trapezoid {h : ℝ} (hh : 0 < h) (x m : ℝ) (N : ℕ) {y : ℝ} (hy : 0 < y) (hm : m ^ 2 ≤ y) :
    |(√y)⁻¹ - ∑ n ∈ Finset.range N, h / √π * exp ((x + h * n) / 2 - y * exp (x + h * n))| ≤
      (4 * exp (-(π ^ 2 / h)) / (1 - exp (-(π ^ 2 / h))) +
        h / √π * (exp (x / 2) + 2 * exp (-(x + h * N) / 2 - m ^ 2 * exp (x + h * N) / 2)) / (1 - exp (-(h / 2)))) * (1 + y⁻¹) := by
  obtain ⟨S, hS, b⟩ := poisson hh (log y + x)
  --> S : ℝ;  hS : HasSum (fun n => h / √π * rexp ((log y + x + h * ↑n) / 2 - rexp (log y + x + h * ↑n))) S
  --> b : |S - 1| ≤ 4 * rexp (-(π ^ 2 / h)) / (1 - rexp (-(π ^ 2 / h)))
  generalize 4 * exp (-(π ^ 2 / h)) / (1 - exp (-(π ^ 2 / h))) = ε at *
  --> ε : ℝ;  b : |S - 1| ≤ ε  ⊢ … ≤ (ε + …) * (1 + y⁻¹)
  let F := fun n : ℤ => h / √π * exp ((x + h * n) / 2 - y * exp (x + h * n))
  have F0 : ∀ n, ‖F n‖ = F n := fun n => norm_of_nonneg (by positivity)
  have hF : HasSum F (S * (√y)⁻¹) := (hS.mul_right _).congr_fun fun n => by
    --> n : ℤ  ⊢ F n = h / √π * rexp ((log y + x + h * ↑n) / 2 - rexp (log y + x + h * ↑n)) * (√y)⁻¹
    rw [add_assoc, exp_add (log y), exp_log hy, add_div (log y), add_sub_assoc, exp_add (log y / 2), exp_half, exp_log hy]
    --> ⊢ F n = h / √π * (√y * rexp ((x + h * ↑n) / 2 - y * rexp (x + h * ↑n))) * (√y)⁻¹
    simp only [F]; /-> ⊢ h / √π * … = h / √π * (√y * rexp ((x + h * ↑n) / 2 - y * rexp (x + h * ↑n))) * (√y)⁻¹ -/ field_simp
  have r1 : exp (-(h / 2)) < 1 := exp_lt_one_iff.2 (by linarith)
  have g := fun c => ((hasSum_geometric_of_lt_one (exp_pos _).le r1).mul_left c).mul_left (h / √π)
  --> g : ∀ (c : ℝ), HasSum (fun i => h / √π * (c * rexp (-(h / 2)) ^ i)) (h / √π * (c * (1 - rexp (-(h / 2)))⁻¹))
  have lo : ∀ n : ℕ, ‖F (-(n + 1))‖ ≤ h / √π * (exp (x / 2) * exp (-(h / 2)) ^ n) := fun n => by
    --> n : ℕ  ⊢ ‖F (-(↑n + 1))‖ ≤ h / √π * (rexp (x / 2) * rexp (-(h / 2)) ^ n)
    rw [F0, ← exp_nat_mul, ← exp_add]; simp only [F]; gcongr _ * exp ?_; push_cast
    --> ⊢ (x + h * -(↑n + 1)) / 2 - y * rexp (x + h * -(↑n + 1)) ≤ x / 2 + ↑n * -(h / 2)
    linarith [mul_pos hy (exp_pos (x + h * -(n + 1)))]
  have hi : ∀ n : ℕ, ‖F (n + N : ℕ)‖ ≤ h / √π * (2 * exp (-(x + h * N) / 2 - m ^ 2 * exp (x + h * N) / 2) * y⁻¹ * exp (-(h / 2)) ^ n) := fun n => by
    --> n : ℕ  ⊢ ‖F ↑(n + N)‖ ≤ h / √π * (… * y⁻¹ * rexp (-(h / 2)) ^ n)
    rw [F0, mul_right_comm 2, show 2 * y⁻¹ = exp (-log (y / 2)) by rw [exp_neg, exp_log (half_pos hy)]; field_simp, ← exp_nat_mul, ← exp_add, ← exp_add]
    --> ⊢ F ↑(n + N) ≤ h / √π * rexp (-log (y / 2) + … + ↑n * -(h / 2))
    simp only [F]; gcongr _ * exp ?_; push_cast
    --> ⊢ (x + h * (↑n + ↑N)) / 2 - y * rexp (x + h * (↑n + ↑N)) ≤ … + ↑n * -(h / 2)
    have a := add_one_le_exp (log (y / 2) + (x + h * (n + N)))
    --> a : log (y / 2) + (x + h * (↑n + ↑N)) + 1 ≤ rexp (log (y / 2) + (x + h * (↑n + ↑N)))
    rw [exp_add, exp_log (half_pos hy)] at a
    --> a : log (y / 2) + (x + h * (↑n + ↑N)) + 1 ≤ y / 2 * rexp (x + h * (↑n + ↑N))
    have : m ^ 2 * exp (x + h * N) ≤ y * exp (x + h * (n + N)) := by gcongr; /-> ⊢ ↑N ≤ ↑n + ↑N -/ simp
    linarith
  have sn : Summable fun n : ℕ => F n := (summable_nat_add_iff N).1 ((g _).summable.of_norm_bounded hi)
  have e := tsum_of_nat_of_neg_add_one sn ((g _).summable.of_norm_bounded lo)
  --> e : ∑' (n : ℤ), F n = ∑' (n : ℕ), F ↑n + ∑' (n : ℕ), F (-(↑n + 1))
  rw [hF.tsum_eq, ← sn.sum_add_tsum_nat_add N] at e
  --> e : S * (√y)⁻¹ = ∑ i ∈ Finset.range N, F ↑i + ∑' (i : ℕ), F ↑(i + N) + ∑' (n : ℕ), F (-(↑n + 1))
  have l1 := abs_le.1 (tsum_of_norm_bounded (g _) lo)
  --> l1 : -(h / √π * (rexp (x / 2) * (1 - rexp (-(h / 2)))⁻¹)) ≤ ∑' (i : ℕ), F (-(↑i + 1)) ∧ ∑' (i : ℕ), F (-(↑i + 1)) ≤ h / √π * (rexp (x / 2) * (1 - rexp (-(h / 2)))⁻¹)
  have l2 := abs_le.1 (tsum_of_norm_bounded (g _) hi)
  --> l2 : -(h / √π * (2 * rexp (-(x + h * ↑N) / 2 - m ^ 2 * rexp (x + h * ↑N) / 2) * y⁻¹ * (1 - rexp (-(h / 2)))⁻¹)) ≤ ∑' (i : ℕ), F ↑(i + N) ∧ ∑' (i : ℕ), F ↑(i + N) ≤ h / √π * (2 * rexp (-(x + h * ↑N) / 2 - m ^ 2 * rexp (x + h * ↑N) / 2) * y⁻¹ * (1 - rexp (-(h / 2)))⁻¹)
  have l3 : |(S - 1) * (√y)⁻¹| ≤ ε * (1 + y⁻¹) := by
    rw [abs_mul, abs_of_pos (a := (√y)⁻¹) (by positivity), ← sqrt_inv]
    --> ⊢ |S - 1| * √y⁻¹ ≤ ε * (1 + y⁻¹)
    exact mul_le_mul b (by nlinarith [sq_sqrt (inv_pos.2 hy).le, sq_nonneg (√y⁻¹ - 1)]) (sqrt_nonneg _) ((abs_nonneg _).trans b)
  have := sub_pos.2 r1
  --> this : 0 < 1 - rexp (-(h / 2))
  have p : 0 ≤ h / √π * (exp (x / 2) * y⁻¹ + 2 * exp (-(x + h * N) / 2 - m ^ 2 * exp (x + h * N) / 2)) * (1 - exp (-(h / 2)))⁻¹ := by positivity
  rw [abs_le] at l3
  --> l3 : -(ε * (1 + y⁻¹)) ≤ (S - 1) * (√y)⁻¹ ∧ (S - 1) * (√y)⁻¹ ≤ ε * (1 + y⁻¹)
  rw [show ∑ n ∈ Finset.range N, h / √π * exp ((x + h * n) / 2 - y * exp (x + h * n)) = ∑ n ∈ Finset.range N, F n by simp [F],
    abs_le, div_eq_mul_inv _ (1 - _)]
  --> ⊢ -((ε + … * (1 - rexp (-(h / 2)))⁻¹) * (1 + y⁻¹)) ≤ (√y)⁻¹ - ∑ n ∈ Finset.range N, F ↑n ∧ (√y)⁻¹ - ∑ n ∈ Finset.range N, F ↑n ≤ (ε + h / √π * (rexp (x / 2) + 2 * rexp (-(x + h * ↑N) / 2 - m ^ 2 * rexp (x + h * ↑N) / 2)) * (1 - rexp (-(h / 2)))⁻¹) * (1 + y⁻¹)
  constructor <;> linarith [l1.1, l1.2, l2.1, l2.2, l3.1, l3.2]

lemma exp_taylor {x t δ : ℝ} (hx : 0 ≤ x) (ht : |t| ≤ δ) (hδ : δ ≤ 1 / 2) (n : ℕ) :
    |exp (t * x) - ∑ d ∈ Finset.range n, (t * x) ^ d / d.factorial| ≤ (8 / 7 * δ) ^ n * exp (7 / 8 * x) := by
  have δ0 := (abs_nonneg t).trans ht
  --> δ0 : 0 ≤ δ
  have s := fun y : ℝ => (hasSum_nat_add_iff' n).2 (exp_eq_exp_ℝ ▸ NormedSpace.expSeries_div_hasSum_exp y)
  --> s : ∀ (y : ℝ), HasSum (fun n_1 => y ^ (n_1 + n) / ↑(n_1 + n).factorial) (rexp y - ∑ i ∈ Finset.range n, y ^ i / ↑i.factorial)
  refine ((s (t * x)).norm_le_of_bounded ((s (7 / 8 * x)).mul_left ((8 / 7 * δ) ^ n)) fun d => ?_).trans
    (mul_le_mul_of_nonneg_left (sub_le_self _ (by positivity)) (by positivity))
  --> d : ℕ
  --> ⊢ ‖(t * x) ^ (d + n) / ↑(d + n).factorial‖ ≤ (8 / 7 * δ) ^ n * ((7 / 8 * x) ^ (d + n) / ↑(d + n).factorial)
  rw [norm_div, norm_pow, norm_mul, norm_of_nonneg hx, Real.norm_natCast, ← mul_div_assoc]; gcongr ?_ / _
  --> ⊢ (‖t‖ * x) ^ (d + n) ≤ (8 / 7 * δ) ^ n * (7 / 8 * x) ^ (d + n)
  calc _ ≤ (8 / 7 * δ * (7 / 8 * x)) ^ (d + n) := by gcongr ?_ ^ _; rw [Real.norm_eq_abs]; /-> ⊢ |t| * x ≤ 8 / 7 * δ * (7 / 8 * x) -/ nlinarith
    _ ≤ _ := by
      rw [mul_pow]
      --> ⊢ (8 / 7 * δ) ^ (d + n) * (7 / 8 * x) ^ (d + n) ≤ (8 / 7 * δ) ^ n * (7 / 8 * x) ^ (d + n)
      exact mul_le_mul_of_nonneg_right (pow_le_pow_of_le_one (by positivity) (by linarith) (by omega)) (by positivity)

lemma taylor_bound {m ε δ α β v t : ℝ} {N : ℕ} {w s : ℕ → ℝ} {W U : ℝ → ℝ} (hs : ∀ n, 0 < s n)
    (hS : ∀ r, 0 < r → |(Tm m r)⁻¹ - ∑ n ∈ Finset.range N, w n * exp (-s n * r ^ 2)| ≤ ε * (1 + (r ^ 2 + m ^ 2)⁻¹))
    (hα : 0 ≤ α) (hβ : 0 ≤ β) (tW : Tame W) (tU : Tame U)
    (hW : ∀ r, 0 < r → W r = (α * r ^ 2 + β) * (Tm m r)⁻¹ ∧ (α * r ^ 2 + β) * (1 + (r ^ 2 + m ^ 2)⁻¹) ≤ U r)
    (hv : 0 < v) (ht : |t| ≤ δ) (hδ : δ ≤ 1 / 2) (D : ℕ) :
    |Jw W (v * (1 - t)) - ∑ d ∈ Finset.range D, t ^ d * (v ^ d / d.factorial *
      (α * (∑ n ∈ Finset.range N, w n * Mo (2 * (d + 1) + 2) (v + s n)) + β * ∑ n ∈ Finset.range N, w n * Mo (2 * d + 2) (v + s n)))| ≤
      (ε + (1 + ε) * (8 / 7 * δ) ^ D) * Jw U (v * (1 - t) / 16) := by
  let A := fun (d n : ℕ) (r : ℝ) => t ^ d * v ^ d / d.factorial * w n *
    (α * (r ^ (2 * (d + 1) + 2) * exp (-(v + s n) * r ^ 2)) + β * (r ^ (2 * d + 2) * exp (-(v + s n) * r ^ 2)))
  have i0 := fun (c : ℝ) k n => Integrable.const_mul (Mo_int k (add_pos hv (hs n))) c
  --> i0 : ∀ (c : ℝ) (k n : ℕ), Integrable (fun x => c * (x ^ k * rexp (-(v + s n) * x ^ 2))) (volume.restrict (Ioi 0))
  have i1 : ∀ d n, Integrable (A d n) (volume.restrict (Ioi 0)) := fun d n => ((i0 _ _ n).add (i0 _ _ n)).const_mul _
  have i2 := fun d => integrable_finsetSum (Finset.range N) fun n _ => i1 d n
  --> i2 : ∀ (d : ℕ), Integrable (fun a => ∑ i ∈ Finset.range N, A d i a) (volume.restrict (Ioi 0))
  have i3 := integrable_finsetSum (Finset.range D) fun d _ => i2 d
  --> i3 : Integrable (fun a => ∑ i ∈ Finset.range D, ∑ i_1 ∈ Finset.range N, A i i_1 a) (volume.restrict (Ioi 0))
  have key := norm_integral_le_of_norm_le (μ := volume.restrict (Ioi 0))
    (f := fun r => r ^ 2 * (W r * exp (-(v * (1 - t)) * r ^ 2)) - ∑ d ∈ Finset.range D, ∑ n ∈ Finset.range N, A d n r)
    (g := fun r => (ε + (1 + ε) * (8 / 7 * δ) ^ D) * (r ^ 2 * (U r * exp (-(v * (1 - t) / 16) * r ^ 2))))
  have δ0 := (abs_nonneg t).trans ht
  --> δ0 : 0 ≤ δ
  obtain ⟨t1, t2⟩ := abs_le.1 (ht.trans hδ)
  --> t1 : -(1 / 2) ≤ t;  t2 : t ≤ 1 / 2
  have u0 : 0 < v * (1 - t) := mul_pos hv (by linarith)
  rw [integral_sub (tW.2 _ u0) i3, integral_const_mul, integral_finsetSum _ fun d _ => i2 d] at key
  refine le_of_eq_of_le ?_ (key (Integrable.const_mul (tU.2 _ (by positivity)) _) (ae_restrict_of_forall_mem measurableSet_Ioi fun r (hr : 0 < r) => ?_))
  --> ⊢ … = ‖∫ (a : ℝ) in Ioi 0, a ^ 2 * (W a * rexp (-(v * (1 - t)) * a ^ 2)) ∂volume - ∑ i ∈ Finset.range D, ∫ (a : ℝ) in Ioi 0, ∑ i_1 ∈ Finset.range N, A i i_1 a‖
  · rw [Real.norm_eq_abs]; congr 2
    --> ⊢ ∑ d ∈ Finset.range D, t ^ d * (v ^ d / ↑d.factorial * (α * ∑ n ∈ Finset.range N, w n * Mo (2 * (d + 1) + 2) (v + s n) + β * ∑ n ∈ Finset.range N, w n * Mo (2 * d + 2) (v + s n))) = ∑ i ∈ Finset.range D, ∫ (a : ℝ) in Ioi 0, ∑ i_1 ∈ Finset.range N, A i i_1 a
    refine Finset.sum_congr rfl fun d _ => ?_
    --> d : ℕ;  x✝ : d ∈ Finset.range D  ⊢ … = ∫ (a : ℝ) in Ioi 0, ∑ i ∈ Finset.range N, A d i a
    rw [integral_finsetSum _ fun n _ => i1 d n]
    --> ⊢ … = ∑ i ∈ Finset.range N, ∫ (a : ℝ) in Ioi 0, A d i a
    simp only [Finset.mul_sum, ← Finset.sum_add_distrib]
    --> ⊢ ∑ i ∈ Finset.range N, t ^ d * (v ^ d / ↑d.factorial * (α * (w i * Mo (2 * (d + 1) + 2) (v + s i)) + β * (w i * Mo (2 * d + 2) (v + s i)))) = …
    refine Finset.sum_congr rfl fun n _ => ?_
    --> n : ℕ;  x✝ : n ∈ Finset.range N
    --> ⊢ t ^ d * (v ^ d / ↑d.factorial * (α * (w n * Mo (2 * (d + 1) + 2) (v + s n)) + β * (w n * Mo (2 * d + 2) (v + s n)))) = ∫ (a : ℝ) in Ioi 0, A d n a
    rw [integral_const_mul, integral_add (i0 _ _ n) (i0 _ _ n), integral_const_mul, integral_const_mul, Mo, Mo]; /-> ⊢ t ^ d * (v ^ d / ↑d.factorial * (α * (w n * ∫ (r : ℝ) in Ioi 0, r ^ (2 * (d + 1) + 2) * rexp (-(v + s n) * r ^ 2)) + β * (w n * ∫ (r : ℝ) in Ioi 0, r ^ (2 * d + 2) * rexp (-(v + s n) * r ^ 2)))) = t ^ d * v ^ d / ↑d.factorial * w n * ((α * ∫ (a : ℝ) in Ioi 0, a ^ (2 * (d + 1) + 2) * rexp (-(v + s n) * a ^ 2)) + β * ∫ (a : ℝ) in Ioi 0, a ^ (2 * d + 2) * rexp (-(v + s n) * a ^ 2)) -/ ring
  --> r : ℝ;  hr : 0 < r
  --> ⊢ ‖r ^ 2 * (W r * rexp (-(v * (1 - t)) * r ^ 2)) - ∑ d ∈ Finset.range D, ∑ n ∈ Finset.range N, A d n r‖ ≤ (ε + (1 + ε) * (8 / 7 * δ) ^ D) * (r ^ 2 * (U r * rexp (-(v * (1 - t) / 16) * r ^ 2)))
  have h1 := hS r hr
  --> h1 : |(Tm m r)⁻¹ - ∑ n ∈ Finset.range N, w n * rexp (-s n * r ^ 2)| ≤ ε * (1 + (r ^ 2 + m ^ 2)⁻¹)
  have x0 : 0 ≤ v * r ^ 2 := by positivity
  have h2 := exp_taylor x0 ht hδ D
  --> h2 : |rexp (t * (v * r ^ 2)) - ∑ d ∈ Finset.range D, (t * (v * r ^ 2)) ^ d / ↑d.factorial| ≤ (8 / 7 * δ) ^ D * rexp (7 / 8 * (v * r ^ 2))
  have e : ∑ d ∈ Finset.range D, ∑ n ∈ Finset.range N, A d n r = r ^ 2 * (α * r ^ 2 + β) * exp (-(v * r ^ 2)) *
      ((∑ d ∈ Finset.range D, (t * (v * r ^ 2)) ^ d / d.factorial) * ∑ n ∈ Finset.range N, w n * exp (-s n * r ^ 2)) := by
    rw [Finset.sum_mul_sum]; simp only [Finset.mul_sum]
    --> ⊢ … = ∑ x ∈ Finset.range D, ∑ i ∈ Finset.range N, … * ((t * (v * r ^ 2)) ^ x / ↑x.factorial * (w i * rexp (-s i * r ^ 2)))
    refine Finset.sum_congr rfl fun d _ => Finset.sum_congr rfl fun n _ => ?_
    --> d : ℕ;  x✝¹ : d ∈ Finset.range D;  n : ℕ;  x✝ : n ∈ Finset.range N
    --> ⊢ A d n r = … * ((t * (v * r ^ 2)) ^ d / ↑d.factorial * (w n * rexp (-s n * r ^ 2)))
    simp only [A]; rw [show -(v + s n) * r ^ 2 = -(v * r ^ 2) + -s n * r ^ 2 by ring, exp_add]; /-> ⊢ t ^ d * v ^ d / ↑d.factorial * w n * (α * (r ^ (2 * (d + 1) + 2) * (rexp (-(v * r ^ 2)) * rexp (-s n * r ^ 2))) + β * (r ^ (2 * d + 2) * (rexp (-(v * r ^ 2)) * rexp (-s n * r ^ 2)))) = … -/ ring
  rw [e]
  --> ⊢ ‖… - r ^ 2 * (α * r ^ 2 + β) * rexp (-(v * r ^ 2)) * ((∑ d ∈ Finset.range D, (t * (v * r ^ 2)) ^ d / ↑d.factorial) * ∑ n ∈ Finset.range N, w n * rexp (-s n * r ^ 2))‖ ≤ …
  generalize ∑ d ∈ Finset.range D, (t * (v * r ^ 2)) ^ d / d.factorial = P at h2
  --> P : ℝ;  h2 : |rexp (t * (v * r ^ 2)) - P| ≤ (8 / 7 * δ) ^ D * rexp (7 / 8 * (v * r ^ 2))
  --> ⊢ ‖… - … * (P * …)‖ ≤ …
  generalize ∑ n ∈ Finset.range N, w n * exp (-s n * r ^ 2) = S at h1
  --> S : ℝ;  h1 : |(Tm m r)⁻¹ - S| ≤ ε * (1 + (r ^ 2 + m ^ 2)⁻¹)  ⊢ ‖… - … * (P * S)‖ ≤ …
  have ε0 : 0 ≤ ε := nonneg_of_mul_nonneg_left ((abs_nonneg _).trans h1) (by positivity)
  have h3 : |S| ≤ (1 + ε) * (1 + (r ^ 2 + m ^ 2)⁻¹) := by
    have a : (Tm m r)⁻¹ ^ 2 = (r ^ 2 + m ^ 2)⁻¹ := by rw [inv_pow, Tm, sq_sqrt (by positivity)]
    rw [abs_le] at h1 ⊢
    --> h1 : -(ε * (1 + (r ^ 2 + m ^ 2)⁻¹)) ≤ (Tm m r)⁻¹ - S ∧ (Tm m r)⁻¹ - S ≤ ε * (1 + (r ^ 2 + m ^ 2)⁻¹)
    --> ⊢ -((1 + ε) * (1 + (r ^ 2 + m ^ 2)⁻¹)) ≤ S ∧ S ≤ (1 + ε) * (1 + (r ^ 2 + m ^ 2)⁻¹)
    constructor <;> linarith [h1.1, h1.2, sq_nonneg ((Tm m r)⁻¹ - 1 / 2), sq_nonneg ((Tm m r)⁻¹ + 1 / 2)]
  calc _ = |r ^ 2 * (α * r ^ 2 + β) * (((Tm m r)⁻¹ - S) * exp (-(v * (1 - t)) * r ^ 2) + S * ((exp (t * (v * r ^ 2)) - P) * exp (-(v * r ^ 2))))| := by
        rw [(hW r hr).1, show -(v * (1 - t)) * r ^ 2 = t * (v * r ^ 2) + -(v * r ^ 2) by ring, exp_add, Real.norm_eq_abs]; congr 1; /-> ⊢ r ^ 2 * ((α * r ^ 2 + β) * (Tm m r)⁻¹ * (rexp (t * (v * r ^ 2)) * rexp (-(v * r ^ 2)))) - … = r ^ 2 * (α * r ^ 2 + β) * (((Tm m r)⁻¹ - S) * (rexp (t * (v * r ^ 2)) * rexp (-(v * r ^ 2))) + …) -/ ring
    _ ≤ r ^ 2 * (α * r ^ 2 + β) * (ε * (1 + (r ^ 2 + m ^ 2)⁻¹) * exp (-(v * (1 - t) / 16) * r ^ 2) +
          (1 + ε) * (1 + (r ^ 2 + m ^ 2)⁻¹) * ((8 / 7 * δ) ^ D * exp (-(v * (1 - t) / 16) * r ^ 2))) := by
        rw [abs_mul, abs_of_nonneg (by positivity)]
        --> ⊢ r ^ 2 * (α * r ^ 2 + β) * |… + …| ≤ …
        refine mul_le_mul_of_nonneg_left ((abs_add_le _ _).trans ?_) (by positivity)
        --> ⊢ |…| + |…| ≤ … + …
        simp only [abs_mul, abs_exp]
        --> ⊢ |(Tm m r)⁻¹ - S| * rexp (-(v * (1 - t)) * r ^ 2) + |S| * (|rexp (t * (v * r ^ 2)) - P| * rexp (-(v * r ^ 2))) ≤ …
        refine add_le_add (mul_le_mul h1 (exp_le_exp.2 (by nlinarith)) (exp_pos _).le (by positivity)) (mul_le_mul h3 ?_ (by positivity) (by positivity))
        --> ⊢ |rexp (t * (v * r ^ 2)) - P| * rexp (-(v * r ^ 2)) ≤ (8 / 7 * δ) ^ D * rexp (-(v * (1 - t) / 16) * r ^ 2)
        grw [h2]; rw [mul_assoc, ← exp_add]; gcongr _ * exp ?_; /-> ⊢ 7 / 8 * (v * r ^ 2) + -(v * r ^ 2) ≤ -(v * (1 - t) / 16) * r ^ 2 -/ nlinarith
    _ ≤ _ := by grw [← (hW r hr).2]; apply le_of_eq; /-> ⊢ … = (ε + (1 + ε) * (8 / 7 * δ) ^ D) * (r ^ 2 * ((α * r ^ 2 + β) * (1 + (r ^ 2 + m ^ 2)⁻¹) * rexp (-(v * (1 - t) / 16) * r ^ 2))) -/ ring

lemma Kx_amgm {U : ℝ → ℝ} (t : Tame U) (h : ∀ r, 0 ≤ U r) (i : Fin 3) {a b : V3} (ha : ∀ l, 0 < a l) (hb : ∀ l, 0 < b l) (c e : ℝ) :
    2 * c * e * Kx U i (a + b) ≤ c ^ 2 * Kx U i (a + a) + e ^ 2 * Kx U i (b + b) := by
  have g := fun {a b : V3} (ha : ∀ l, 0 < a l) (hb : ∀ l, 0 < b l) => t.gauss i (a := a + b) (.pos fun l => add_pos (ha l) (hb l))
  --> g : ∀ {a b : V3}, (∀ (l : Fin 3), 0 < a l) → (∀ (l : Fin 3), 0 < b l) → Integrable (fun x => U ‖rr i x‖ * gs (a + b) x) volume ∧ ∫ (x : X), U ‖rr i x‖ * gs (a + b) x = Kx U i (a + b)
  rw [← (g ha hb).2, ← (g ha ha).2, ← (g hb hb).2, ← integral_const_mul, ← integral_const_mul, ← integral_const_mul,
    ← integral_add ((g ha ha).1.const_mul _) ((g hb hb).1.const_mul _)]
  --> ⊢ ∫ (a_1 : X), 2 * c * e * (U ‖rr i a_1‖ * gs (a + b) a_1) ≤ ∫ (a_1 : X), c ^ 2 * (U ‖rr i a_1‖ * gs (a + a) a_1) + e ^ 2 * (U ‖rr i a_1‖ * gs (b + b) a_1)
  refine integral_mono ((g ha hb).1.const_mul _) (((g ha ha).1.const_mul _).add ((g hb hb).1.const_mul _)) fun x => ?_
  --> x : X
  --> ⊢ 2 * c * e * (U ‖rr i x‖ * gs (a + b) x) ≤ c ^ 2 * (U ‖rr i x‖ * gs (a + a) x) + e ^ 2 * (U ‖rr i x‖ * gs (b + b) x)
  simp only [gs_add]
  --> ⊢ 2 * c * e * (U ‖rr i x‖ * (gs a x * gs b x)) ≤ c ^ 2 * (U ‖rr i x‖ * (gs a x * gs a x)) + e ^ 2 * (U ‖rr i x‖ * (gs b x * gs b x))
  linarith [mul_nonneg (h ‖rr i x‖) (sq_nonneg (c * gs a x - e * gs b x))]

/-! The parameters of `numerics.py` are those of the problem. -/

/-- `fact% h n` is assertion number `n` of `numerics.py`, counting from 0. -/
macro "fact% " h:ident n:num : term => do
  let mut t : Lean.Term := h
  for _ in [0:n.getNat] do t ← `(And.right $t)
  `(And.left $t)

section
open Numerics hiding erf

lemma mass_eq (i : Fin 3) : masses i = mass i := by fin_cases i <;> norm_num [masses, mass, pairMass, thirdMass]
lemma mass_nn (i : ℕ) : 0 ≤ mass i := by unfold mass; /-> ⊢ 0 ≤ if i < 2 then 0.2 else 0.2 -/ split_ifs <;> norm_num
lemma sigma_eq : tension = sigma ∧ 0 ≤ sigma := by norm_num [tension, sigma]
lemma alpha_eq : coulomb = alpha ∧ 0 ≤ alpha := by norm_num [coulomb, alpha]

lemma same_mass (H : Facts) (h : same = 1) : mass 0 = mass 2 := by
  have := fact% H 15
  --> this : same ≠ 1 ∨ 0 = 0
  first | (exfalso; omega) | norm_num [mass]
end

/-! Part 1 of the facts gives the gap inequality. -/

lemma find_cell (t : ℕ → ℝ) {y : ℝ} (h : t 0 ≤ y) : ∀ n, y < t n → ∃ k < n, t k ≤ y ∧ y < t (k + 1)
  | 0, k => absurd h k.not_ge
  | n + 1, k => (le_or_gt (t n) y).elim (fun l => ⟨n, by omega, l, k⟩) fun l =>
    (find_cell t h n l).imp fun _ a => ⟨by omega, a.2⟩

def ex (a z : V3) : ℝ := exp (-(a 0 * z 0 + a 1 * z 1 + a 2 * z 2))
def zz (x : X) : V3 := fun l => ‖rr l x‖ ^ 2

lemma gs_ex (a : V3) (x : X) : gs a x = ex a (zz x) := by simp [gs, ex, qf, zz, Fin.sum_univ_three]
lemma ex_prod (a z : V3) : ex a z = exp (-(a 0 * z 0)) * exp (-(a 1 * z 1)) * exp (-(a 2 * z 2)) := by
  simp only [ex, neg_add, exp_add]

/-- The product with any exponential is convex. -/
def ES (f : V3 → ℝ) : Prop := ∀ v, ConvexOn ℝ univ fun z => f z * ex v z

lemma ES.ex {c : ℝ} (h : 0 ≤ c) (a : V3) : ES fun z => c * ex a z := fun v => by
  --> ⊢ ConvexOn ℝ univ fun z => (fun z => c * Q.ex a z) z * Q.ex v z
  refine (ConvexOn.smul h (f := Q.ex (a + v)) ⟨convex_univ, fun x _ y _ s t hs ht e => ?_⟩).congr fun z _ => ?_
  --> x : V3;  x✝¹ : x ∈ univ;  y : V3;  x✝ : y ∈ univ;  s t : ℝ;  hs : 0 ≤ s;  ht : 0 ≤ t;  e : s + t = 1
  --> ⊢ Q.ex (a + v) (s • x + t • y) ≤ s • Q.ex (a + v) x + t • Q.ex (a + v) y
  · refine le_of_eq_of_le ?_ (convexOn_exp.2 trivial trivial hs ht e)
    --> ⊢ Q.ex (a + v) (s • x + t • y) = rexp (s • -((a + v) 0 * x 0 + (a + v) 1 * x 1 + (a + v) 2 * x 2) + t • -((a + v) 0 * y 0 + (a + v) 1 * y 1 + (a + v) 2 * y 2))
    simp only [Q.ex, Pi.add_apply, Pi.smul_apply, smul_eq_mul]; congr 1; /-> ⊢ -((a 0 + v 0) * (s * x 0 + t * y 0) + (a 1 + v 1) * (s * x 1 + t * y 1) + (a 2 + v 2) * (s * x 2 + t * y 2)) = s * -((a 0 + v 0) * x 0 + (a 1 + v 1) * x 1 + (a 2 + v 2) * x 2) + t * -((a 0 + v 0) * y 0 + (a 1 + v 1) * y 1 + (a 2 + v 2) * y 2) -/ ring
  --> z : V3;  x✝ : z ∈ univ  ⊢ (fun x => c • Q.ex (a + v) x) z = (fun z => c * Q.ex a z) z * Q.ex v z
  · simp only [Q.ex, Pi.add_apply, smul_eq_mul, mul_assoc, ← exp_add]; congr 2; /-> ⊢ -((a 0 + v 0) * z 0 + (a 1 + v 1) * z 1 + (a 2 + v 2) * z 2) = -(a 0 * z 0 + a 1 * z 1 + a 2 * z 2) + -(v 0 * z 0 + v 1 * z 1 + v 2 * z 2) -/ ring

lemma ES.sum {f : ℕ → V3 → ℝ} : ∀ n, (∀ j < n, ES (f j)) → ES fun z => ∑ j ∈ Finset.range n, f j z
  | 0, _, v => by simpa using convexOn_const (0 : ℝ) convex_univ
  | n + 1, h, v => ((ES.sum n (fun j k => h j (by omega)) v).add (h n (by omega) v)).congr fun z _ => by
    --> ⊢ ((fun z => (fun z => ∑ j ∈ Finset.range n, f j z) z * Q.ex v z) + fun z => f n z * Q.ex v z) z = (fun z => ∑ j ∈ Finset.range (n + 1), f j z) z * Q.ex v z
    simp [Finset.sum_range_succ, add_mul]

lemma box_min {F : V3 → ℝ} (h : ConcaveOn ℝ univ F) (t : Fin 3 → ℕ → ℝ) {z : V3} (hz : ∀ l, t l 0 ≤ z l ∧ z l ≤ t l 1) :
    ∃ u : Fin 3 → ℕ, (∀ l, u l < 2) ∧ F (fun l => t l (u l)) ≤ F z := by
  obtain ⟨y, hy, le⟩ := h.exists_le_of_mem_convexHull (t := univ.pi fun l => {t l 0, t l 1}) (subset_univ _) (x := z)
    (mem_convexHull_pi fun l _ => by rw [convexHull_pair]; /-> l : Fin 3;  x✝ : l ∈ univ  ⊢ z l ∈ segment ℝ (t l 0) (t l 1) -/ exact Icc_subset_segment (hz l))
  --> y : V3;  hy : y ∈ univ.pi fun l => {t l 0, t l 1};  le : F y ≤ F z
  have : ∀ l, ∃ u < 2, t l u = y l := fun l => (hy l trivial).elim (fun e => ⟨0, two_pos, e.symm⟩) fun e => ⟨1, one_lt_two, Eq.symm e⟩
  choose u a b using this
  --> u : Fin 3 → ℕ;  a : ∀ (l : Fin 3), u l < 2;  b : ∀ (l : Fin 3), t l (u l) = y l
  exact ⟨u, a, by simpa only [b] using le⟩

section
open Numerics hiding erf

def rb : V3 := fun l => ref l
def pA (j : ℕ) : V3 := fun l => phiA j l
def Phi (z : V3) : ℝ := ∑ j ∈ Finset.range terms, phiC j * ex (pA j) z
def Nk (i k : ℕ) (z : V3) : ℝ := ∑ j ∈ Finset.range terms, jumpC i k j * ex (fun l => jumpA i k j l) z
def Nj (z : V3) : ℝ := ∑ i ∈ Finset.range 3, ∑ k ∈ Finset.range jumps, Nk i k z
def slo (c : V3) (l : ℕ) : ℝ := (∑ j ∈ Finset.range terms, phiC j * ex (pA j) c * phiA j l) / Phi c

lemma step2_eq (i : Fin 3) (k : ℕ) : st rb i (rho i k) = step2 i k := by fin_cases i <;> rfl

lemma pot_eq (l : Fin 3) (r : ℝ) : pot l r =
    (1 - kappa 1) * sigma * r - theta * (share l * Wc (cut (l + 1 : Fin 3)) r + (1 - share l) * Wc (cut (l + 2 : Fin 3)) r) := by
  have : ∀ a, well a r = Wc a r := fun a => by unfold well Wc; /-> a : ℝ  ⊢ 2 / √π * (a * (1 - Numerics.erf (a * r)) + if r = 0 then 0 else (1 - rexp (-(a * r) ^ 2)) / (√π * r)) = 2 / √π * (a * (1 - erf (a * r)) + (1 - rexp (-(a * r) ^ 2)) / (√π * r)) -/ split_ifs with h <;> simp [h, show Numerics.erf = erf from rfl]
  rw [pot, this, this]; /-> ⊢ (1 - kappa 1) * sigma * r - theta * (share ↑l * Wc (cut ((↑l + 1) % 3)) r + (1 - share ↑l) * Wc (cut ((↑l + 2) % 3)) r) = … -/ rfl

variable (H : Facts)
include H

lemma theta_nn : 0 ≤ theta := by
  have := (fact% H 0).1 2 (by omega); have := alpha_eq.2
  --> this✝ : 0 < kappa 2;  this : 0 ≤ alpha
  unfold theta; /-> ⊢ 0 ≤ (1 + kappa 2) * alpha * π / 2 -/ positivity

lemma rb_pd : PD rb := .of 0 (fact% H 1).1 (fact% H 1).2

lemma step2_pos (i : Fin 3) {k : ℕ} (hk : k < jumps) : 0 < step2 i k :=
  step2_eq i k ▸ (mi_ok (rb_pd H) i ⟨((fact% H 2) i i.2 k hk).1, ((fact% H 2) i i.2 k hk).2.1⟩).1

lemma phi_low (z : V3) : 0 < phiC 0 ∧ phiC 0 ≤ Phi z := by
  obtain ⟨t, e⟩ := fact% H 4
  --> t : 0 < terms;  e : ∀ l < 3, phiA 0 l = 0
  refine ⟨((fact% H 3) 0 t).1, le_of_eq_of_le ?_ (Finset.single_le_sum (f := fun j => phiC j * ex (pA j) z)
    (fun j hj => (mul_pos ((fact% H 3) j (Finset.mem_range.1 hj)).1 (exp_pos _)).le) (Finset.mem_range.2 t))⟩
  --> ⊢ phiC 0 = phiC 0 * ex (pA 0) z
  simp [ex, pA, e]

lemma phi_pos (z : V3) : 0 < Phi z := (phi_low H z).1.trans_le (phi_low H z).2

lemma tangent (c z : V3) : Phi c ≤ Phi z * exp (slo c 0 * (z 0 - c 0) + slo c 1 * (z 1 - c 1) + slo c 2 * (z 2 - c 2)) := by
  have e : ∀ l, ∑ j ∈ Finset.range terms, phiC j * ex (pA j) c * (slo c l - phiA j l) = 0 := fun l => by
    --> l : ℕ  ⊢ ∑ j ∈ Finset.range terms, phiC j * ex (pA j) c * (slo c l - phiA j l) = 0
    simp only [mul_sub, Finset.sum_sub_distrib, ← Finset.sum_mul]
    --> ⊢ (∑ i ∈ Finset.range terms, phiC i * ex (pA i) c) * slo c l - ∑ x ∈ Finset.range terms, phiC x * ex (pA x) c * phiA x l = 0
    exact sub_eq_zero.2 (mul_div_cancel₀ _ (phi_pos H c).ne')
  calc _ = ∑ j ∈ Finset.range terms, phiC j * ex (pA j) c *
        ((slo c 0 - phiA j 0) * (z 0 - c 0) + (slo c 1 - phiA j 1) * (z 1 - c 1) + (slo c 2 - phiA j 2) * (z 2 - c 2) + 1) := by
        simp only [mul_add, ← mul_assoc, Finset.sum_add_distrib, ← Finset.sum_mul, e]; /-> ⊢ Phi c = 0 * (z 0 - c 0) + 0 * (z 1 - c 1) + 0 * (z 2 - c 2) + (∑ i ∈ Finset.range terms, phiC i * ex (pA i) c) * 1 -/ simp [Phi]
    _ ≤ _ := by
      rw [Phi, Finset.sum_mul]
      --> ⊢ … ≤ ∑ i ∈ Finset.range terms, phiC i * ex (pA i) z * …
      refine Finset.sum_le_sum fun j hj => (mul_le_mul_of_nonneg_left (add_one_le_exp _)
        (mul_pos ((fact% H 3) j (Finset.mem_range.1 hj)).1 (exp_pos _)).le).trans_eq ?_
      --> j : ℕ;  hj : j ∈ Finset.range terms
      --> ⊢ phiC j * rexp (-(pA j 0 * c 0 + pA j 1 * c 1 + pA j 2 * c 2)) * rexp (… + (slo c 2 - phiA j 2) * (z 2 - c 2)) = phiC j * ex (pA j) z * …
      simp only [ex, mul_assoc, ← exp_add]; congr 2; simp [pA]; /-> ⊢ -(phiA j 2 * c 2) + (-(phiA j 1 * c 1) + -(phiA j 0 * c 0)) + … = -(phiA j 2 * z 2) + (-(phiA j 1 * z 1) + -(phiA j 0 * z 0)) + … -/ ring

lemma jump_nn {i k j : ℕ} (hi : i < 3) (hk : k < jumps) (hj : j < terms) : 0 ≤ jumpC i k j ∧ ∀ l : Fin 3, 0 ≤ jumpA i k j l := by
  obtain ⟨c, a⟩ := (fact% H 3) j hj
  --> c : 0 < phiC j;  a : ∀ l < 3, 0 ≤ phiA j l
  have := ((fact% H 2) i hi k hk).2.2
  --> this : 0 ≤ rate i k
  have : 0 < step2 i k := step2_pos H ⟨i, hi⟩ hk
  have := a i hi; have := a ((i + 1) % 3) (by omega); have := a ((i + 2) % 3) (by omega)
  --> this✝¹ : 0 ≤ phiA j i;  this✝ : 0 ≤ phiA j ((i + 1) % 3);  this : 0 ≤ phiA j ((i + 2) % 3)
  exact ⟨by unfold jumpC; positivity, fun l => by have := a l l.2; unfold jumpA shrink; /-> l : Fin 3;  this : 0 ≤ phiA j ↑l  ⊢ 0 ≤ if ↑l = i then phiA j i + step2 i k * phiA j ((i + 1) % 3) * phiA j ((i + 2) % 3) / (1 + (phiA j ((i + 1) % 3) + phiA j ((i + 2) % 3)) * step2 i k) else phiA j ↑l / (1 + (phiA j ((i + 1) % 3) + phiA j ((i + 2) % 3)) * step2 i k) -/ positivity⟩

lemma pot_mono (l : Fin 3) : Monotone (pot l) := fun r s h => by
  --> ⊢ pot (↑l) r ≤ pot (↑l) s
  have f := fun i : Fin 3 => ((fact% H 0).2.2 i i.2).2
  --> f : ∀ (i : Fin 3), 0 < cut ↑i ∧ 0 ≤ share ↑i ∧ share ↑i ≤ 1
  rw [pot_eq, pot_eq]
  --> ⊢ (1 - kappa 1) * sigma * r - theta * (share ↑l * Wc (cut ↑(l + 1)) r + (1 - share ↑l) * Wc (cut ↑(l + 2)) r) ≤ (1 - kappa 1) * sigma * s - theta * (share ↑l * Wc (cut ↑(l + 1)) s + (1 - share ↑l) * Wc (cut ↑(l + 2)) s)
  exact sub_le_sub (mul_le_mul_of_nonneg_left h (mul_nonneg (sub_nonneg.2 (fact% H 0).2.1) sigma_eq.2))
    (mul_le_mul_of_nonneg_left (add_le_add (mul_le_mul_of_nonneg_left (Wc_anti (f _).1.le h) (f l).2.1)
      (mul_le_mul_of_nonneg_left (Wc_anti (f _).1.le h) (sub_nonneg.2 (f l).2.2))) (theta_nn H))

lemma chord_le {l x : ℕ} (hl : l < 3) (hx : x < cells) {r : ℝ} (h : radius l x ≤ r ∧ r < radius l (x + 1)) : chord l x (r ^ 2) ≤ pot l r := by
  obtain ⟨a, b, c, d⟩ := (fact% H 8) l hl x hx
  --> a : 0 ≤ radius l x;  b : radius l x < radius l (x + 1);  c : level l x ≤ level l (x + 1)
  --> d : ∀ s < 256, chord l x (between l x (s + 1) ^ 2) ≤ pot l (between l x s)
  obtain ⟨s, hs, p, q⟩ := find_cell (between l x) (y := r) (by simpa [between] using h.1) 256 (by simpa [between] using h.2)
  --> s : ℕ;  hs : s < 256;  p : between l x s ≤ r;  q : r < between l x (s + 1)
  refine le_trans ?_ ((d s hs).trans (pot_mono H ⟨l, hl⟩ p))
  --> ⊢ chord l x (r ^ 2) ≤ chord l x (between l x (s + 1) ^ 2)
  have := a.trans h.1
  --> this : 0 ≤ r
  exact add_le_add le_rfl (mul_le_mul_of_nonneg_left (by gcongr) (div_nonneg (sub_nonneg.2 c) (by nlinarith)))

lemma cell_ok (n : Fin 3 → ℕ) (hn : ∀ l, n l < cells) (ok : badCorners (n 0) (n 1) (n 2) = 0) {z : V3}
    (hz : ∀ l : Fin 3, radius l (n l) ^ 2 ≤ z l ∧ z l ≤ radius l (n l + 1) ^ 2) :
    eLow ≤ ∑ l : Fin 3, chord l (n l) (z l) + total - Nj z / Phi z + gain * (ex rb z / Phi z ^ 2) := by
  let c : V3 := fun l => middle l (n l)
  let q := exp (-(ref 0 * c 0 + ref 1 * c 1 + ref 2 * c 2) / 2) / Phi c
  let tilt := fun z : V3 => exp (slo c 0 * (z 0 - c 0) + slo c 1 * (z 1 - c 1) + slo c 2 * (z 2 - c 2))
  let F := fun z : V3 => ∑ l : Fin 3, chord l (n l) (z l) + total - Nj z * tilt z / Phi c +
    gain * (3 * q ^ 2 - 2 * q ^ 3 * (Phi z * ex (fun l => -(ref l / 2)) z))
  have c0 := phi_pos H c
  --> c0 : 0 < Phi c
  have z0 := phi_pos H z
  --> z0 : 0 < Phi z
  have g0 := (fact% H 12).1
  --> g0 : 0 ≤ gain
  have q0 : 0 < q := by positivity
  have cv : ConcaveOn ℝ univ F := by
    have a : ConcaveOn ℝ univ fun z : V3 => ∑ l : Fin 3, chord l (n l) (z l) + total + gain * 3 * q ^ 2 :=
      ⟨convex_univ, fun x _ y _ s t _ _ e => le_of_eq (by
        --> x : V3;  x✝³ : x ∈ univ;  y : V3;  x✝² : y ∈ univ;  s t : ℝ;  x✝¹ : 0 ≤ s;  x✝ : 0 ≤ t;  e : s + t = 1
        --> ⊢ s • (fun z => ∑ l, chord (↑l) (n l) (z l) + total + gain * 3 * q ^ 2) x + t • (fun z => ∑ l, chord (↑l) (n l) (z l) + total + gain * 3 * q ^ 2) y = (fun z => ∑ l, chord (↑l) (n l) (z l) + total + gain * 3 * q ^ 2) (s • x + t • y)
        simp only [eq_sub_of_add_eq e, Fin.sum_univ_three, chord, Pi.add_apply, Pi.smul_apply, smul_eq_mul]; ring)⟩
    have b : ES Nj := .sum _ fun i hi => .sum _ fun k hk => .sum _ fun j hj => .ex (jump_nn H hi hk hj).1 _
    have d : ES Phi := .sum _ fun j hj => .ex ((fact% H 3) j hj).1.le _
    refine ((a.sub ((b fun l => -slo c l).smul (c := tilt 0 / Phi c) (by positivity))).sub
      ((d fun l => -(ref l / 2)).smul (c := gain * 2 * q ^ 3) (by positivity))).congr fun z _ => ?_
    --> hz : ∀ (l : Fin 3), radius (↑l) (n l) ^ 2 ≤ z✝ l ∧ z✝ l ≤ radius (↑l) (n l + 1) ^ 2;  z0 : 0 < Phi z✝
    --> x✝ : z ∈ univ
    --> ⊢ (((fun z => ∑ l, chord (↑l) (n l) (z l) + total + gain * 3 * q ^ 2) - fun x => (tilt 0 / Phi c) • (Nj x * ex (fun l => -slo c ↑l) x)) - fun x => (gain * 2 * q ^ 3) • (Phi x * ex (fun l => -(ref ↑l / 2)) x)) z = F z
    have : tilt z = tilt 0 * ex (fun l => -slo c l) z := by simp only [tilt, ex, ← exp_add]; congr 1; simp; /-> ⊢ slo c 0 * (z 0 - c 0) + slo c 1 * (z 1 - c 1) + slo c 2 * (z 2 - c 2) = -(slo c 0 * c 0) + -(slo c 1 * c 1) + -(slo c 2 * c 2) + (slo c 2 * z 2 + (slo c 1 * z 1 + slo c 0 * z 0)) -/ ring
    simp only [F, Pi.sub_apply, smul_eq_mul, this]; /-> ⊢ … - tilt 0 / Phi c * (Nj z * ex (fun l => -slo c ↑l) z) - gain * 2 * q ^ 3 * (Phi z * ex (fun l => -(ref ↑l / 2)) z) = ∑ l, chord (↑l) (n l) (z l) + total - Nj z * (tilt 0 * ex (fun l => -slo c ↑l) z) / Phi c + gain * (3 * q ^ 2 - 2 * q ^ 3 * (Phi z * ex (fun l => -(ref ↑l / 2)) z)) -/ ring
  obtain ⟨u, hu, le⟩ := box_min cv (fun l u => radius l (n l + u) ^ 2) hz
  --> u : Fin 3 → ℕ;  hu : ∀ (l : Fin 3), u l < 2;  le : (F fun l => radius (↑l) (n l + u l) ^ 2) ≤ F z
  refine le_trans ?_ (le.trans ?_)
  --> ⊢ eLow ≤ F fun l => radius (↑l) (n l + u l) ^ 2
  · have p : ∀ j, middleE 0 (n 0) j * middleE 1 (n 1) j * middleE 2 (n 2) j = phiC j * ex (pA j) c := fun j => by
      --> j : ℕ  ⊢ middleE 0 (n 0) j * middleE 1 (n 1) j * middleE 2 (n 2) j = phiC j * ex (pA j) c
      simp [middleE, ex_prod, pA, c, mul_assoc]
    simp only [badCorners, p, Finset.sum_eq_zero_iff, Finset.mem_range, badCorner, ite_eq_left_iff, one_ne_zero, imp_false, not_not] at ok
    obtain ⟨nr, h⟩ := ok _ (hu 0) _ (hu 1) _ (hu 2)
    --> nr : near (n 0 + u 0) (n 1 + u 1) (n 2 + u 2) = 1
    have ch : ∀ l : Fin 3, chord l (n l) (radius l (n l + u l) ^ 2) = level l (n l + u l) := fun l => by
      --> l : Fin 3  ⊢ chord (↑l) (n l) (radius (↑l) (n l + u l) ^ 2) = level (↑l) (n l + u l)
      obtain ⟨a, b, -⟩ := (fact% H 8) l l.2 _ (hn l)
      --> a : 0 ≤ radius (↑l) (n l);  b : radius (↑l) (n l) < radius (↑l) (n l + 1)
      have : radius l (n l + 1) ^ 2 - radius l (n l) ^ 2 ≠ 0 := by nlinarith
      rcases (by have := hu l; omega : u l = 0 ∨ u l = 1) with e | e <;> simp [e, chord, this]
    have e1 : cornerJump (n 0 + u 0) (n 1 + u 1) (n 2 + u 2) = Nj fun l => radius l (n l + u l) ^ 2 := by
      simp [cornerJump, nr, Nj, Nk, jumpE, ex_prod, mul_assoc]
    have e2 : cornerPhi (n 0 + u 0) (n 1 + u 1) (n 2 + u 2) =
        (Phi fun l => radius l (n l + u l) ^ 2) * ex (fun l => -(ref l / 2)) fun l => radius l (n l + u l) ^ 2 := by
      rw [cornerPhi, if_pos nr, Phi, Finset.sum_mul]
      --> ⊢ ∑ j ∈ Finset.range terms, cornerE 0 (n 0 + u 0) j * cornerE 1 (n 1 + u 1) j * cornerE 2 (n 2 + u 2) j = ∑ i ∈ Finset.range terms, (phiC i * ex (pA i) …) * …
      refine Finset.sum_congr rfl fun j _ => ?_
      --> j : ℕ;  x✝ : j ∈ Finset.range terms  ⊢ … = (phiC j * ex (pA j) …) * …
      simp [cornerE, ex_prod, pA, sub_eq_add_neg, add_mul, exp_add]; ring
    rw [e1, e2] at h
    simp only [F, ch]; rw [Fin.sum_univ_three]
    --> ⊢ eLow ≤ level (↑0) (n 0 + u 0) + level (↑1) (n 1 + u 1) + level (↑2) (n 2 + u 2) + total - ((Nj …) * tilt fun l => radius (↑l) (n l + u l) ^ 2) / Phi c + gain * (3 * q ^ 2 - 2 * q ^ 3 * ((Phi fun l => radius (↑l) (n l + u l) ^ 2) * ex (fun l => -(ref ↑l / 2)) fun l => radius (↑l) (n l + u l) ^ 2))
    exact h
  --> ⊢ F z ≤ ∑ l, chord (↑l) (n l) (z l) + total - Nj z / Phi z + gain * (ex rb z / Phi z ^ 2)
  · refine add_le_add (sub_le_sub_left ?_ _) (mul_le_mul_of_nonneg_left ?_ g0)
    --> ⊢ Nj z / Phi z ≤ Nj z * tilt z / Phi c
    · have : 0 ≤ Nj z := Finset.sum_nonneg fun i hi => Finset.sum_nonneg fun k hk => Finset.sum_nonneg fun j hj =>
        mul_nonneg (jump_nn H (Finset.mem_range.1 hi) (Finset.mem_range.1 hk) (Finset.mem_range.1 hj)).1 (exp_pos _).le
      rw [div_le_div_iff₀ z0 c0, mul_assoc, mul_comm (tilt z)]
      --> ⊢ Nj z * Phi c ≤ Nj z * (Phi z * tilt z)
      exact mul_le_mul_of_nonneg_left (tangent H c z) this
    --> ⊢ 3 * q ^ 2 - 2 * q ^ 3 * (Phi z * ex (fun l => -(ref ↑l / 2)) z) ≤ ex rb z / Phi z ^ 2
    · have e : ex rb z * ex (fun l => -(ref l / 2)) z ^ 2 = 1 := by simp only [ex, pow_two, ← exp_add, exp_eq_one_iff, rb]; /-> ⊢ -(ref ↑0 * z 0 + ref ↑1 * z 1 + ref ↑2 * z 2) + (-(-(ref ↑0 / 2) * z 0 + -(ref ↑1 / 2) * z 1 + -(ref ↑2 / 2) * z 2) + -(-(ref ↑0 / 2) * z 0 + -(ref ↑1 / 2) * z 1 + -(ref ↑2 / 2) * z 2)) = 0 -/ ring
      have y0 : 0 < Phi z * ex (fun l => -(ref l / 2)) z := mul_pos z0 (exp_pos _)
      rw [eq_one_div_of_mul_eq_one_left e, div_div, ← mul_pow, mul_comm _ (Phi z)]
      --> ⊢ … ≤ 1 / (Phi z * ex (fun l => -(ref ↑l / 2)) z) ^ 2
      generalize Phi z * ex (fun l => -(ref l / 2)) z = y at y0
      --> y : ℝ;  y0 : 0 < y  ⊢ 3 * q ^ 2 - 2 * q ^ 3 * y ≤ 1 / y ^ 2
      rw [le_div_iff₀ (by positivity)]
      --> ⊢ (3 * q ^ 2 - 2 * q ^ 3 * y) * y ^ 2 ≤ 1
      linarith [show 0 ≤ (q * y - 1) ^ 2 * (2 * q * y + 1) by positivity]

lemma point_ok (x : X) : eLow ≤ ∑ l : Fin 3, pot l ‖rr l x‖ + total - Nj (zz x) / Phi (zz x) + gain * (ex rb (zz x) / Phi (zz x) ^ 2) := by
  by_cases! h : ∀ l : Fin 3, ‖rr l x‖ < radius l cells
  --> h : ∀ (l : Fin 3), ‖rr l x‖ < radius (↑l) cells
  · choose n hn b using fun l : Fin 3 => find_cell (radius l) (((fact% H 7) l l.2).trans_le (norm_nonneg _)) _ (h l)
    --> n : Fin 3 → ℕ;  hn : ∀ (l : Fin 3), n l < cells
    --> b : ∀ (l : Fin 3), radius (↑l) (n l) ≤ ‖rr l x‖ ∧ ‖rr l x‖ < radius (↑l) (n l + 1)
    have t : ∀ l : Fin 3, radius l (n l) ≤ radius (l + 1 : Fin 3) (n (l + 1) + 1) + radius (l + 2 : Fin 3) (n (l + 2) + 1) := fun l => by
      --> l : Fin 3
      --> ⊢ radius (↑l) (n l) ≤ radius (↑(l + 1)) (n (l + 1) + 1) + radius (↑(l + 2)) (n (l + 2) + 1)
      have := norm_add_le (rr (l + 1) x) (rr (l + 2) x)
      --> this : ‖rr (l + 1) x + rr (l + 2) x‖ ≤ ‖rr (l + 1) x‖ + ‖rr (l + 2) x‖
      rw [show rr (l + 1) x + rr (l + 2) x = -rr l x by rw [rr_two]; abel, norm_neg] at this
      --> this : ‖rr l x‖ ≤ ‖rr (l + 1) x‖ + ‖rr (l + 2) x‖
      linarith [(b l).1, (b (l + 1)).2, (b (l + 2)).2]
    refine (cell_ok H n hn (((fact% H 11) _ (hn 0) _ (hn 1) _ (hn 2)).resolve_left ?_) (z := zz x) fun l =>
      ⟨pow_le_pow_left₀ ((fact% H 8) l l.2 _ (hn l)).1 (b l).1 2, pow_le_pow_left₀ (norm_nonneg _) (b l).2.le 2⟩).trans ?_
    --> ⊢ ¬triangle (n 0) (n 1) (n 2) (n 0 + 1) (n 1 + 1) (n 2 + 1) = 0
    · rw [triangle, if_pos ⟨t 0, t 1, t 2⟩]; /-> ⊢ ¬1 = 0 -/ omega
    --> ⊢ ∑ l, chord (↑l) (n l) (zz x l) + total - Nj (zz x) / Phi (zz x) + … ≤ ∑ l, pot ↑l ‖rr l x‖ + total - Nj (zz x) / Phi (zz x) + gain * (ex rb (zz x) / Phi (zz x) ^ 2)
    · gcongr with l; /-> l : Fin 3;  a✝ : l ∈ Finset.univ  ⊢ chord (↑l) (n l) (zz x l) ≤ pot ↑l ‖rr l x‖ -/ exact chord_le H l.2 (hn l) (b l)
  --> h : ∃ l, radius (↑l) cells ≤ ‖rr l x‖
  · obtain ⟨l, h⟩ := h
    --> l : Fin 3;  h : radius (↑l) cells ≤ ‖rr l x‖
    have a : Nj (zz x) / Phi (zz x) ≤ jumpTotal / phiC 0 := by
      simp only [Nj, Nk, jumpTotal, Finset.sum_div]
      --> ⊢ ∑ x_1 ∈ Finset.range 3, ∑ x_2 ∈ Finset.range jumps, ∑ i ∈ Finset.range terms, jumpC x_1 x_2 i * ex (fun l => jumpA x_1 x_2 i ↑l) (zz x) / Phi (zz x) ≤ ∑ x ∈ Finset.range 3, ∑ x_1 ∈ Finset.range jumps, ∑ i ∈ Finset.range terms, jumpC x x_1 i / phiC 0
      refine Finset.sum_le_sum fun i hi => Finset.sum_le_sum fun k hk => Finset.sum_le_sum fun j hj => ?_
      --> i : ℕ;  hi : i ∈ Finset.range 3;  k : ℕ;  hk : k ∈ Finset.range jumps;  j : ℕ
      --> hj : j ∈ Finset.range terms
      --> ⊢ jumpC i k j * ex (fun l => jumpA i k j ↑l) (zz x) / Phi (zz x) ≤ jumpC i k j / phiC 0
      obtain ⟨c, a⟩ := jump_nn H (Finset.mem_range.1 hi) (Finset.mem_range.1 hk) (Finset.mem_range.1 hj)
      --> c : 0 ≤ jumpC i k j;  a : ∀ (l : Fin 3), 0 ≤ jumpA i k j ↑l
      exact div_le_div₀ c (mul_le_of_le_one_right c (gs_ex _ x ▸ gs_le_one a x)) (phi_low H 0).1 (phi_low H _).2
    have b : 0 ≤ gain * (ex rb (zz x) / Phi (zz x) ^ 2) := mul_nonneg (fact% H 12).1 (by unfold ex; /-> ⊢ 0 ≤ rexp (-(rb 0 * zz x 0 + rb 1 * zz x 1 + rb 2 * zz x 2)) / Phi (zz x) ^ 2 -/ positivity)
    rw [sum_cyc l]
    --> ⊢ eLow ≤ pot ↑l ‖rr l x‖ + pot ↑(l + 1) ‖rr (l + 1) x‖ + pot ↑(l + 2) ‖rr (l + 2) x‖ + total - Nj (zz x) / Phi (zz x) + …
    have c : eLow ≤ pot l (radius l cells) + pot (l + 1 : Fin 3) 0 + pot (l + 2 : Fin 3) 0 + total - jumpTotal / phiC 0 := (fact% H 12).2 l l.2
    linarith [pot_mono H l h, pot_mono H (l + 1) (norm_nonneg (rr (l + 1) x)), pot_mono H (l + 2) (norm_nonneg (rr (l + 2) x))]

lemma kin_ok (i : Fin 3) {p : ℝ} (hp : 0 ≤ p) :
    rest i + ∑ k ∈ Finset.range jumps, rate i k * hk √(step2 i k) p + duty i * Lv 0 (cut i) p ≤ (1 - kappa 0) * Tm (mass i) p := by
  obtain ⟨t1, c0, -⟩ := (fact% H 0).2.2 i i.2
  --> t1 : duty ↑i ≤ 1 - kappa 0;  c0 : 0 < cut ↑i
  have t0 : 0 ≤ duty i := mul_nonneg (theta_nn H)
    (add_nonneg ((fact% H 0).2.2 _ (by omega)).2.2.1 (sub_nonneg.2 ((fact% H 0).2.2 _ (by omega)).2.2.2))
  have r0 := fun k h => ((fact% H 2) i i.2 k (Finset.mem_range.1 h)).2.2
  --> r0 : ∀ k ∈ Finset.range jumps, 0 ≤ rate (↑i) k
  rcases lt_or_ge p (pNode pSteps) with h | h
  --> h : p < pNode pSteps
  · obtain ⟨s, hs, a, b⟩ := find_cell pNode (by simpa [pNode] using hp) _ h
    --> s : ℕ;  hs : s < pSteps;  a : pNode s ≤ p;  b : p < pNode (s + 1)
    have e : ∀ p, kinLow i p = rest i + ∑ k ∈ Finset.range jumps, rate i k * hk √(step2 i k) p + duty i * Lv 0 (cut i) p := fun p => by
      --> hp : 0 ≤ p✝;  h : p✝ < pNode pSteps;  a : pNode s ≤ p✝;  b : p✝ < pNode (s + 1)  ⊢ kinLow (↑i) p = …
      simp only [kinLow, show Numerics.erf = erf from rfl]
      --> ⊢ rest ↑i + ∑ k ∈ Finset.range jumps, rate (↑i) k * (1 - rexp (-(step2 (↑i) k * p ^ 2 / 4))) + duty ↑i * (p * erf (p / (2 * cut ↑i)) - 2 / √π * cut ↑i * (1 - rexp (-(p / (2 * cut ↑i)) ^ 2))) = …
      refine congrArg₂ (fun a b => rest i + a + duty i * b) (Finset.sum_congr rfl fun k h => ?_) ?_
      --> k : ℕ;  h : k ∈ Finset.range jumps
      --> ⊢ rate (↑i) k * (1 - rexp (-(step2 (↑i) k * p ^ 2 / 4))) = rate (↑i) k * hk (√(step2 (↑i) k)) p
      · rw [hk, sq_sqrt (step2_pos H i (Finset.mem_range.1 h)).le]
      --> ⊢ p * erf (p / (2 * cut ↑i)) - 2 / √π * cut ↑i * (1 - rexp (-(p / (2 * cut ↑i)) ^ 2)) = Lv 0 (cut ↑i) p
      · rw [Lv_cut c0, Fk, hk, show (cut i)⁻¹ * (p / 2) = p / (2 * (cut i)) by ring, show (cut i)⁻¹ ^ 2 * p ^ 2 / 4 = (p / (2 * (cut i))) ^ 2 by ring]
        --> ⊢ … = -(2 / √π * (cut ↑i * (1 - rexp (-(p / (2 * cut ↑i)) ^ 2)) - √π / 2 * p * erf (p / (2 * cut ↑i))))
        generalize exp _ = e; generalize erf _ = f
        --> e f : ℝ  ⊢ p * f - 2 / √π * cut ↑i * (1 - e) = -(2 / √π * (cut ↑i * (1 - e) - √π / 2 * p * f))
        field_simp; /-> ⊢ p * f * √π - 2 * cut ↑i * (1 - e) = -(2 * cut ↑i * (1 - e) - p * f * √π) -/ ring
    have : 0 ≤ pNode s := div_nonneg (sub_nonneg.2 (one_le_exp (by positivity))) four_pos.le
    refine le_trans ?_ (((fact% H 5) i i.2 s hs).trans (mul_le_mul_of_nonneg_left (by unfold Tm; gcongr) (t0.trans t1)))
    --> ⊢ … ≤ kinLow (↑i) (pNode (s + 1))
    rw [e]; gcongr with k hk
    --> k : ℕ;  hk : k ∈ Finset.range jumps  ⊢ 0 ≤ rate (↑i) k
    exacts [r0 k hk, hk_mono _ hp b.le, Lv_mono c0.le hp b.le]
  --> h : pNode pSteps ≤ p
  · have a := (fact% H 6) i i.2
    --> a : kinTop ↑i ≤ (1 - kappa 0 - duty ↑i) * pNode pSteps
    unfold kinTop at a
    --> a : rest ↑i + ∑ k ∈ Finset.range jumps, rate (↑i) k ≤ (1 - kappa 0 - duty ↑i) * pNode pSteps
    linarith [Finset.sum_le_sum fun k h => mul_le_of_le_one_right (r0 k h) (hk_le √(step2 i k) p),
      mul_le_mul_of_nonneg_left (Lv_le c0.le hp) t0, mul_le_mul_of_nonneg_left (le_Tm (mass i) p) (t0.trans t1),
      mul_le_mul_of_nonneg_left h (sub_nonneg.2 t1)]

lemma minor_ok (i : Fin 3) {k : ℕ} (hk : k < jumps) (x : X) : 0 ≤ height i k ∧ height i k * gs (mi rb i (rho i k)) x ≤ Phi (zz x) := by
  let c : V3 := fun l => touch i k l
  have e : height i k = Phi c * exp (∑ l ∈ Finset.range 3, slo c l * touch i k l) := rfl
  have s : mi rb i (rho i k) = (fun l : Fin 3 => slo c l) + fun l : Fin 3 => spare i k l := by
    funext l
    --> l : Fin 3  ⊢ mi rb i (rho (↑i) k) l = ((fun l => slo c ↑l) + fun l => spare (↑i) k ↑l) l
    have : spare i k l = mi rb i (rho i k) l - slo c l := by fin_cases i <;> fin_cases l <;> rfl
    simp [this]
  have pd : PD fun l : Fin 3 => spare i k l := .of 0 ((fact% H 9) i i.2 k hk).1 ((fact% H 9) i i.2 k hk).2
  have c0 := phi_pos H c
  --> c0 : 0 < Phi c
  refine ⟨by rw [e]; positivity, ?_⟩
  --> ⊢ height (↑i) k * gs (mi rb i (rho (↑i) k)) x ≤ Phi (zz x)
  have : gs (mi rb i (rho i k)) x ≤ ex (fun l => slo c l) (zz x) := by
    rw [s, gs_add, ← gs_ex]; /-> ⊢ gs (fun l => slo c ↑l) x * gs (fun l => spare (↑i) k ↑l) x ≤ gs (fun l => slo c ↑l) x -/ exact mul_le_of_le_one_right (gs_pos _ _).le (by simpa [gs] using pd.nn x)
  rw [e]; grw [this]; rw [ex]; grw [tangent H c (zz x)]
  --> ⊢ Phi (zz x) * rexp (slo c 0 * (zz x 0 - c 0) + slo c 1 * (zz x 1 - c 1) + slo c 2 * (zz x 2 - c 2)) * rexp (∑ l ∈ Finset.range 3, slo c l * touch (↑i) k l) * rexp (-(slo c ↑0 * zz x 0 + slo c ↑1 * zz x 1 + slo c ↑2 * zz x 2)) ≤ Phi (zz x)
  simp only [mul_assoc, ← exp_add]
  --> ⊢ Phi (zz x) * rexp (… + slo c 2 * (zz x 2 - c 2) + ∑ l ∈ Finset.range 3, slo c l * touch (↑i) k l + -…) ≤ Phi (zz x)
  refine mul_le_of_le_one_right (phi_pos H _).le (exp_le_one_iff.2 (le_of_eq ?_))
  --> ⊢ slo c 0 * (zz x 0 - c 0) + slo c 1 * (zz x 1 - c 1) + slo c 2 * (zz x 2 - c 2) + ∑ l ∈ Finset.range 3, slo c l * touch (↑i) k l + -(slo c ↑0 * zz x 0 + slo c ↑1 * zz x 1 + slo c ↑2 * zz x 2) = 0
  simp [Finset.sum_range_succ, c]; ring

omit H in
lemma phi_gs (x : X) : Phi (zz x) = GS terms phiC pA x := by simp only [Phi, GS, gs_ex]

lemma dom_quot {f : X → ℝ} (d : Dom f) : Dom fun x => (Phi (zz x))⁻¹ * f x :=
  d.mul (Continuous.inv₀ (by simp only [phi_gs]; fun_prop) fun x => (phi_pos H _).ne') (K := (phiC 0)⁻¹) fun x => by
    --> ⊢ |(Phi (zz x))⁻¹| ≤ (phiC 0)⁻¹
    rw [abs_of_pos (inv_pos.2 (phi_pos H _))]; /-> ⊢ (Phi (zz x))⁻¹ ≤ (phiC 0)⁻¹ -/ exact inv_anti₀ (phi_low H 0).1 (phi_low H _).2

lemma jump_ok {f : X → ℝ} (g : Good f) (i : Fin 3) {k : ℕ} (hk : k < jumps) :
    Integrable (fun x => (rate i k - Nk i k (zz x) / Phi (zz x)) * f x ^ 2) ∧
    (∫ x, (rate i k - Nk i k (zz x) / Phi (zz x)) * f x ^ 2) + rate i k * height i k ^ 2 *
      ((∫ z, Rem i √(step2 i k) (gs (mi rb i (rho i k))) (fun x => (Phi (zz x))⁻¹ * f x) z) / 2) ≤
      rate i k * Qj √(step2 i k) fun v => Dif f (dd i v) := by
  let S := GS terms (fun j => phiC j * √(1 / shrink i k j) ^ 3) fun j l => jumpA i k j l
  have iS : Integrable fun x => S x / Phi (zz x) * f x ^ 2 := by
    simp only [div_eq_mul_inv (S _), mul_assoc]
    --> ⊢ Integrable (fun x => S x * ((Phi (zz x))⁻¹ * f x ^ 2)) volume
    simp only [S, GS, Finset.sum_mul, mul_assoc _ (gs _ _)]
    --> ⊢ Integrable (fun x => ∑ x_1 ∈ Finset.range terms, phiC x_1 * √(1 / shrink (↑i) k x_1) ^ 3 * (gs (fun l => jumpA (↑i) k x_1 ↑l) x * ((Phi (zz x))⁻¹ * f x ^ 2))) volume
    exact integrable_finsetSum _ fun j hj => ((dom_quot H g.1.sq).mul (gs_cont _) fun x =>
      (abs_of_pos (gs_pos _ x)).trans_le (gs_le_one (jump_nn H i.2 hk (Finset.mem_range.1 hj)).2 x)).int.const_mul _
  obtain ⟨iR, b⟩ := barta (Φ := fun x => Phi (zz x)) g i √(step2 i k) (by simp only [phi_gs]; fun_prop) (fun x => (phi_pos H _).le)
    (ae_of_all _ fun x => phi_pos H _) (ae_of_all _ fun x => by
      --> x : X
      --> ⊢ Integrable (fun h => ga h * Phi (zz (x + dd i (√(step2 (↑i) k) • h)))) volume ∧ ∫ (h : Space), ga h * Phi (zz (x + dd i (√(step2 (↑i) k) • h))) = S x / Phi (zz x) * Phi (zz x)
      have s := fun j hj => gs_smooth (a := pA j) i (add_nonneg (((fact% H 3) j (Finset.mem_range.1 hj)).2 _ (i + 1).2)
        (((fact% H 3) j (Finset.mem_range.1 hj)).2 _ (i + 2).2)) √(step2 i k) x
      --> s : ∀ j ∈ Finset.range terms, Integrable (fun v => ga v * gs (pA j) (x + dd i (√(step2 (↑i) k) • v))) volume ∧ ∫ (v : Space), ga v * gs (pA j) (x + dd i (√(step2 (↑i) k) • v)) = √(1 / (1 + bb (pA j) i * √(step2 (↑i) k) ^ 2)) ^ 3 * gs (sm (pA j) i (√(step2 (↑i) k) ^ 2)) x
      rw [div_mul_cancel₀ _ (phi_pos H _).ne']
      --> ⊢ Integrable (fun h => ga h * Phi (zz (x + dd i (√(step2 (↑i) k) • h)))) volume ∧ ∫ (h : Space), ga h * Phi (zz (x + dd i (√(step2 (↑i) k) • h))) = S x
      simp only [phi_gs, GS, Finset.mul_sum, mul_left_comm (ga _)]
      --> ⊢ Integrable (fun h => ∑ x_1 ∈ Finset.range terms, phiC x_1 * (ga h * gs (pA x_1) (x + dd i (√(step2 (↑i) k) • h)))) volume ∧ ∫ (h : Space), ∑ x_1 ∈ Finset.range terms, phiC x_1 * (ga h * gs (pA x_1) (x + dd i (√(step2 (↑i) k) • h))) = S x
      refine ⟨integrable_finsetSum _ fun j hj => (s j hj).1.const_mul _,
        (integral_finsetSum _ fun j hj => (s j hj).1.const_mul _).trans (Finset.sum_congr rfl fun j hj => ?_)⟩
      --> j : ℕ;  hj : j ∈ Finset.range terms
      --> ⊢ ∫ (a : Space), phiC j * (ga a * gs (pA j) (x + dd i (√(step2 (↑i) k) • a))) = (fun j => phiC j * √(1 / shrink (↑i) k j) ^ 3) j * gs ((fun j l => jumpA (↑i) k j ↑l) j) x
      rw [integral_const_mul, (s j hj).2, sq_sqrt (step2_pos H i hk).le, ← mul_assoc]
      --> ⊢ phiC j * √(1 / (1 + bb (pA j) i * step2 (↑i) k)) ^ 3 * gs (sm (pA j) i (step2 (↑i) k)) x = …
      refine congrArg₂ (fun a b => a * gs b x) ?_ (funext fun l => ?_)
      --> ⊢ phiC j * √(1 / (1 + bb (pA j) i * step2 (↑i) k)) ^ 3 = (fun j => phiC j * √(1 / shrink (↑i) k j) ^ 3) j
      · fin_cases i <;> rfl
      --> l : Fin 3  ⊢ sm (pA j) i (step2 (↑i) k) l = (fun j l => jumpA (↑i) k j ↑l) j l
      · fin_cases i <;> fin_cases l <;> rfl) iS
  --> iR : Integrable (Rem i (√(step2 (↑i) k)) (fun x => Phi (zz x)) fun x => (Phi (zz x))⁻¹ * f x) volume
  --> b : (Qj √(step2 (↑i) k) fun v => Dif f (dd i v)) = ((∫ (x : X), f x ^ 2) - ∫ (x : X), S x / Phi (zz x) * f x ^ 2) + (∫ (z : X × Space), Rem i (√(step2 (↑i) k)) (fun x => Phi (zz x)) (fun x => (Phi (zz x))⁻¹ * f x) z) / 2
  have e : ∀ x, (rate i k - Nk i k (zz x) / Phi (zz x)) * f x ^ 2 = rate i k * (f x ^ 2 - S x / Phi (zz x) * f x ^ 2) := fun x => by
    --> x : X
    --> ⊢ (rate (↑i) k - Nk (↑i) k (zz x) / Phi (zz x)) * f x ^ 2 = rate (↑i) k * (f x ^ 2 - S x / Phi (zz x) * f x ^ 2)
    rw [show Nk i k (zz x) = rate i k * S x by simp only [Nk, S, GS, jumpC, gs_ex, Finset.mul_sum, mul_assoc]]; /-> ⊢ (rate (↑i) k - rate (↑i) k * S x / Phi (zz x)) * f x ^ 2 = … -/ ring
  simp only [e]
  --> ⊢ Integrable (fun x => rate (↑i) k * (f x ^ 2 - S x / Phi (zz x) * f x ^ 2)) volume ∧ (∫ (x : X), rate (↑i) k * (f x ^ 2 - S x / Phi (zz x) * f x ^ 2)) + … ≤ …
  refine ⟨(g.1.sq.int.sub iS).const_mul _, ?_⟩
  --> ⊢ (∫ (x : X), rate (↑i) k * (f x ^ 2 - S x / Phi (zz x) * f x ^ 2)) + rate (↑i) k * height (↑i) k ^ 2 * ((∫ (z : X × Space), Rem i (√(step2 (↑i) k)) (gs (mi rb i (rho (↑i) k))) (fun x => (Phi (zz x))⁻¹ * f x) z) / 2) ≤ rate (↑i) k * Qj √(step2 (↑i) k) fun v => Dif f (dd i v)
  rw [integral_const_mul, integral_sub g.1.sq.int iS, b, mul_assoc, ← mul_add, ← mul_div_assoc, ← integral_const_mul]
  --> ⊢ rate (↑i) k * (((∫ (a : X), f a ^ 2) - ∫ (a : X), S a / Phi (zz a) * f a ^ 2) + (∫ (a : X × Space), height (↑i) k ^ 2 * Rem i (√(step2 (↑i) k)) (gs (mi rb i (rho (↑i) k))) (fun x => (Phi (zz x))⁻¹ * f x) a) / 2) ≤ rate (↑i) k * (((∫ (x : X), f x ^ 2) - ∫ (x : X), S x / Phi (zz x) * f x ^ 2) + (∫ (z : X × Space), Rem i (√(step2 (↑i) k)) (fun x => Phi (zz x)) (fun x => (Phi (zz x))⁻¹ * f x) z) / 2)
  refine mul_le_mul_of_nonneg_left (add_le_add le_rfl (div_le_div_of_nonneg_right
    (integral_mono_of_nonneg (ae_of_all _ fun z => ?_) iR (ae_of_all _ fun z => ?_)) two_pos.le)) ((fact% H 2) i i.2 k hk).2.2
  --> z : X × Space  ⊢ 0 z ≤ (fun a => …) z
  · have := ga_pos z.2
    --> this : 0 < ga z.2
    simp only [Pi.zero_apply, Rem, gs]; /-> ⊢ 0 ≤ height (↑i) k ^ 2 * (ga z.2 * rexp (-qf (mi rb i (rho (↑i) k)) z.1 z.1) * rexp (-qf (mi rb i (rho (↑i) k)) (Yj i (√(step2 (↑i) k)) z) (Yj i (√(step2 (↑i) k)) z)) * ((Phi (zz z.1))⁻¹ * f z.1 - (Phi (zz (Yj i (√(step2 (↑i) k)) z)))⁻¹ * f (Yj i (√(step2 (↑i) k)) z)) ^ 2) -/ positivity
  --> z : X × Space  ⊢ (fun a => …) z ≤ …
  · have m := minor_ok H i hk
    --> m : ∀ (x : X), 0 ≤ height (↑i) k ∧ height (↑i) k * gs (mi rb i (rho (↑i) k)) x ≤ Phi (zz x)
    have := mul_le_mul_of_nonneg_left (mul_le_mul (m z.1).2 (m (Yj i √(step2 i k) z)).2 (mul_nonneg (m 0).1 (gs_pos _ _).le) (phi_pos H _).le) (ga_pos z.2).le
    --> this : ga z.2 * (height (↑i) k * gs (mi rb i (rho (↑i) k)) z.1 * (height (↑i) k * gs (mi rb i (rho (↑i) k)) (Yj i (√(step2 (↑i) k)) z))) ≤ ga z.2 * (Phi (zz z.1) * Phi (zz (Yj i (√(step2 (↑i) k)) z)))
    simp only [Rem]; rw [← mul_assoc]
    --> ⊢ height (↑i) k ^ 2 * (ga z.2 * gs (mi rb i (rho (↑i) k)) z.1 * gs (mi rb i (rho (↑i) k)) (Yj i (√(step2 (↑i) k)) z)) * ((Phi (zz z.1))⁻¹ * f z.1 - (Phi (zz (Yj i (√(step2 (↑i) k)) z)))⁻¹ * f (Yj i (√(step2 (↑i) k)) z)) ^ 2 ≤ ga z.2 * Phi (zz z.1) * Phi (zz (Yj i (√(step2 (↑i) k)) z)) * ((Phi (zz z.1))⁻¹ * f z.1 - (Phi (zz (Yj i (√(step2 (↑i) k)) z)))⁻¹ * f (Yj i (√(step2 (↑i) k)) z)) ^ 2
    exact mul_le_mul_of_nonneg_right (by linarith) (sq_nonneg _)

theorem gap {f : X → ℝ} (g : Good f) (ev : ∀ x, f (-x) = f x) (h0 : gain = 0 ∨ ∫ x, gs rb x * ((Phi (zz x))⁻¹ * f x) = 0) :
    eLow * (∫ x, f x ^ 2) ≤ ∑ i : Fin 3, ((1 - kappa 0) * (∫ p, Tm (mass i) ‖rr i p‖ * den f p) +
      ((1 - kappa 1) * sigma * (∫ x, ‖rr i x‖ * f x ^ 2) - (1 + kappa 2) * alpha * ∫ x, ‖rr i x‖⁻¹ * f x ^ 2)) := by
  have du := dom_quot H g.1
  --> du : Dom fun x => (Phi (zz x))⁻¹ * f x
  let R := fun (i : Fin 3) (k : ℕ) => rate i k * height i k ^ 2 *
    ((∫ z, Rem i √(step2 i k) (gs (mi rb i (rho i k))) (fun x => (Phi (zz x))⁻¹ * f x) z) / 2)
  have P : gain * ∫ x, gs rb x * ((Phi (zz x))⁻¹ * f x) ^ 2 ≤ ∑ i, ∑ k ∈ Finset.range jumps, R i k := by
    rcases h0 with h0 | h0
    --> h0 : gain = 0
    · rw [h0, zero_mul]
      --> ⊢ 0 ≤ ∑ i, ∑ k ∈ Finset.range jumps, R i k
      exact Finset.sum_nonneg fun i _ => Finset.sum_nonneg fun k h => mul_nonneg (mul_nonneg ((fact% H 2) i i.2 k (Finset.mem_range.1 h)).2.2 (sq_nonneg _))
        (div_nonneg (integral_nonneg fun z => by have := ga_pos z.2; simp only [Pi.zero_apply, Rem, gs]; positivity) two_pos.le)
    --> h0 : ∫ (x : X), gs rb x * ((Phi (zz x))⁻¹ * f x) = 0
    have r := fun a : Fin 3 × Fin jumps => (fact% H 2) a.1 a.1.2 a.2 a.2.2
    --> r : ∀ (a : Fin 3 × Fin jumps), 0 < rho ↑a.1 ↑a.2 ∧ rho ↑a.1 ↑a.2 < 1 ∧ 0 ≤ rate ↑a.1 ↑a.2
    refine (poincare (ι := Fin 3 × Fin jumps) (rb_pd H) Prod.fst (ρ := fun a => rho a.1 a.2) (γ := fun a => flow a.1 a.2)
      (fun a => ⟨(r a).1, (r a).2.1⟩) (fun a => by have := (r a).2.2; unfold flow; positivity) ?_ du
      (fun x => by unfold zz; simp only [ev, rr_neg, norm_neg]) h0).trans_eq ?_
    --> ⊢ Psd4 fun u v => (∑ a, flow ↑a.1 ↑a.2 - gain) * mat2 (dual rb) u v - ∑ a, flow ↑a.1 ↑a.2 * mat2 (cov rb a.1 (rho ↑a.1 ↑a.2)) u v
    · have e : ∀ (i : Fin 3) r u v, mat2 (cov rb i r) u v = covar2 i r u v := fun i r u v => by fin_cases i <;> rfl
      rw [show dual rb = cov rb 0 1 by funext l; /-> l : Fin 3  ⊢ dual rb l = cov rb 0 1 l -/ simp [cov]]
      --> ⊢ Psd4 fun u v => (∑ a, flow ↑a.1 ↑a.2 - gain) * mat2 (cov rb 0 1) u v - …
      have := fact% H 10
      --> this : psd 4 fun u v => (∑ i ∈ Finset.range 3, ∑ k ∈ Finset.range jumps, flow i k - gain) * covar2 0 1 u v - ∑ i ∈ Finset.range 3, ∑ k ∈ Finset.range jumps, flow i k * covar2 i (rho i k) u v
      simp only [Finset.sum_range] at this
      --> this : psd 4 fun u v => (∑ i, ∑ i_1, flow ↑i ↑i_1 - gain) * covar2 0 1 u v - ∑ i, ∑ i_1, flow ↑i ↑i_1 * covar2 (↑i) (rho ↑i ↑i_1) u v
      simp only [e, Fintype.sum_prod_type]
      --> ⊢ Psd4 fun u v => (∑ x, ∑ x_1, flow ↑x ↑x_1 - gain) * covar2 (↑0) 1 u v - ∑ x, ∑ x_1, flow ↑x ↑x_1 * covar2 (↑x) (rho ↑x ↑x_1) u v
      exact this
    --> ⊢ ∑ a, flow ↑a.1 ↑a.2 / √(rho ↑a.1 ↑a.2) ^ 3 * ((∫ (z : X × Space), Rem a.1 (√(st rb a.1 (rho ↑a.1 ↑a.2))) (gs (mi rb a.1 (rho ↑a.1 ↑a.2))) (fun x => (Phi (zz x))⁻¹ * f x) z) / 2) = …
    · simp only [Fintype.sum_prod_type, Finset.sum_range, step2_eq, flow]
      --> ⊢ ∑ x, ∑ x_1, rate ↑x ↑x_1 * height ↑x ↑x_1 ^ 2 * √(rho ↑x ↑x_1) ^ 3 / √(rho ↑x ↑x_1) ^ 3 * ((∫ (z : X × Space), Rem x (√(step2 ↑x ↑x_1)) (gs (mi rb x (rho ↑x ↑x_1))) (fun x => (Phi (zz x))⁻¹ * f x) z) / 2) = ∑ x, ∑ i, R x ↑i
      refine Finset.sum_congr rfl fun i _ => Finset.sum_congr rfl fun k _ => ?_
      --> i : Fin 3;  x✝¹ : i ∈ Finset.univ;  k : Fin jumps;  x✝ : k ∈ Finset.univ
      --> ⊢ rate ↑i ↑k * height ↑i ↑k ^ 2 * √(rho ↑i ↑k) ^ 3 / √(rho ↑i ↑k) ^ 3 * ((∫ (z : X × Space), Rem i (√(step2 ↑i ↑k)) (gs (mi rb i (rho ↑i ↑k))) (fun x => (Phi (zz x))⁻¹ * f x) z) / 2) = R i ↑k
      rw [mul_div_cancel_right₀ _ (pow_pos (sqrt_pos.2 (r (i, k)).1) 3).ne']
  let U := fun (i l : Fin 3) (x : X) => (2 / π * ‖rr l x‖⁻¹ - Wc (cut i) ‖rr l x‖) * f x ^ 2
  let L := fun (i : Fin 3) (x : X) => rest i * f x ^ 2 + ∑ k ∈ Finset.range jumps, (rate i k - Nk i k (zz x) / Phi (zz x)) * f x ^ 2 +
    ((1 - kappa 1) * sigma * (‖rr i x‖ * f x ^ 2) - (1 + kappa 2) * alpha * (‖rr i x‖⁻¹ * f x ^ 2) +
      (theta * share (i + 2 : Fin 3) * U i (i + 2) x + theta * (1 - share (i + 1 : Fin 3)) * U i (i + 1) x))
  have one : ∀ i : Fin 3, Integrable (L i) ∧ (∫ x, L i x) + ∑ k ∈ Finset.range jumps, R i k ≤ (1 - kappa 0) * (∫ p, Tm (mass i) ‖rr i p‖ * den f p) +
      ((1 - kappa 1) * sigma * (∫ x, ‖rr i x‖ * f x ^ 2) - (1 + kappa 2) * alpha * ∫ x, ‖rr i x‖⁻¹ * f x ^ 2) := fun i => by
    --> i : Fin 3  ⊢ Integrable (L i) volume ∧ (∫ (x : X), L i x) + ∑ k ∈ Finset.range jumps, R i k ≤ … + …
    have s := g.1.spec i
    --> s : Spec (den f) (rr i) fun v => Dif f (dd i v)
    have sh := fun i : Fin 3 => ((fact% H 0).2.2 i i.2).2
    --> sh : ∀ (i : Fin 3), 0 < cut ↑i ∧ 0 ≤ share ↑i ∧ share ↑i ≤ 1
    have c0 := (sh i).1
    --> c0 : 0 < cut ↑i
    have lv := s.levy (g.nice i) 0 c0.le
    --> lv : Integrable (fun p => Lv 0 (cut ↑i) ‖rr i p‖ * den f p) volume ∧ ∫ (p : X), Lv 0 (cut ↑i) ‖rr i p‖ * den f p = Kf 0 (cut ↑i) fun v => Dif f (dd i v)
    have a1 := s.int.const_mul (rest i)
    --> a1 : Integrable (fun x => rest ↑i * den f x) volume
    have a2 := fun k (_ : k ∈ Finset.range jumps) => (s.heat √(step2 i k)).1.const_mul (rate i k)
    --> a2 : ∀ k ∈ Finset.range jumps, Integrable (fun x => rate (↑i) k * (hk √(step2 (↑i) k) ‖rr i x‖ * den f x)) volume
    have a3 := integrable_finsetSum _ a2
    --> a3 : Integrable (fun a => ∑ i_1 ∈ Finset.range jumps, rate (↑i) i_1 * (hk √(step2 (↑i) i_1) ‖rr i a‖ * den f a)) volume
    have K := integral_mono ((a1.fun_add a3).fun_add (lv.1.const_mul (duty i))) ((s.kin (g.nice i) (mass_nn i)).1.const_mul (1 - kappa 0)) fun p => by
      --> p : X
      --> ⊢ rest ↑i * den f p + ∑ i_1 ∈ Finset.range jumps, rate (↑i) i_1 * (hk √(step2 (↑i) i_1) ‖rr i p‖ * den f p) + duty ↑i * (Lv 0 (cut ↑i) ‖rr i p‖ * den f p) ≤ (1 - kappa 0) * (Tm (mass ↑i) ‖rr i p‖ * den f p)
      simpa only [add_mul, Finset.sum_mul, mul_assoc] using mul_le_mul_of_nonneg_right (kin_ok H i (norm_nonneg (rr i p))) (s.nn p)
    --> K : ∫ (x : X), rest ↑i * den f x + ∑ i_1 ∈ Finset.range jumps, rate (↑i) i_1 * (hk √(step2 (↑i) i_1) ‖rr i x‖ * den f x) + duty ↑i * (Lv 0 (cut ↑i) ‖rr i x‖ * den f x) ≤ ∫ (x : X), (1 - kappa 0) * (Tm (mass ↑i) ‖rr i x‖ * den f x)
    rw [integral_add (a1.fun_add a3) (lv.1.const_mul (duty i)), integral_add a1 a3, integral_finsetSum _ a2] at K
    --> K : ((∫ (a : X), rest ↑i * den f a) + ∑ i_1 ∈ Finset.range jumps, ∫ (a : X), rate (↑i) i_1 * (hk √(step2 (↑i) i_1) ‖rr i a‖ * den f a)) + ∫ (a : X), duty ↑i * (Lv 0 (cut ↑i) ‖rr i a‖ * den f a) ≤ …
    simp only [integral_const_mul, lv.2, (s.heat _).2, g.1.total] at K
    --> K : (((rest ↑i * ∫ (x : X), f x ^ 2) + ∑ x ∈ Finset.range jumps, rate (↑i) x * Qj √(step2 (↑i) x) fun v => Dif f (dd i v)) + duty ↑i * Kf 0 (cut ↑i) fun v => Dif f (dd i v)) ≤ (1 - kappa 0) * ∫ (a : X), Tm (mass ↑i) ‖rr i a‖ * den f a
    rw [show duty i = theta * (share (i + 2 : Fin 3) + (1 - share (i + 1 : Fin 3))) from rfl] at K
    --> K : (… + theta * (share ↑(i + 2) + (1 - share ↑(i + 1))) * …) ≤ …
    have J := fun k h => jump_ok H g i (Finset.mem_range.1 h : k < jumps)
    --> J : ∀ k ∈ Finset.range jumps, Integrable (fun x => (rate (↑i) k - Nk (↑i) k (zz x) / Phi (zz x)) * f x ^ 2) volume ∧ (∫ (x : X), (rate (↑i) k - Nk (↑i) k (zz x) / Phi (zz x)) * f x ^ 2) + rate (↑i) k * height (↑i) k ^ 2 * ((∫ (z : X × Space), Rem i (√(step2 (↑i) k)) (gs (mi rb i (rho (↑i) k))) (fun x => (Phi (zz x))⁻¹ * f x) z) / 2) ≤ rate (↑i) k * Qj √(step2 (↑i) k) fun v => Dif f (dd i v)
    have J2 := Finset.sum_le_sum fun k h => (J k h).2
    --> J2 : ∑ i_1 ∈ Finset.range jumps, ((∫ (x : X), (rate (↑i) i_1 - Nk (↑i) i_1 (zz x) / Phi (zz x)) * f x ^ 2) + rate (↑i) i_1 * height (↑i) i_1 ^ 2 * ((∫ (z : X × Space), Rem i (√(step2 (↑i) i_1)) (gs (mi rb i (rho (↑i) i_1))) (fun x => (Phi (zz x))⁻¹ * f x) z) / 2)) ≤ ∑ i_1 ∈ Finset.range jumps, rate (↑i) i_1 * Qj √(step2 (↑i) i_1) fun v => Dif f (dd i v)
    rw [Finset.sum_add_distrib] at J2
    --> J2 : (∑ x ∈ Finset.range jumps, ∫ (x_1 : X), (rate (↑i) x - Nk (↑i) x (zz x_1) / Phi (zz x_1)) * f x_1 ^ 2) + ∑ x ∈ Finset.range jumps, rate (↑i) x * height (↑i) x ^ 2 * ((∫ (z : X × Space), Rem i (√(step2 (↑i) x)) (gs (mi rb i (rho (↑i) x))) (fun x => (Phi (zz x))⁻¹ * f x) z) / 2) ≤ …
    have C1 := kato g (i := i) (.inl rfl) c0
    --> C1 : Integrable (fun x => (2 / π * ‖rr (i + 1) x‖⁻¹ - Wc (cut ↑i) ‖rr (i + 1) x‖) * f x ^ 2) volume ∧ ∫ (x : X), (2 / π * ‖rr (i + 1) x‖⁻¹ - Wc (cut ↑i) ‖rr (i + 1) x‖) * f x ^ 2 ≤ Kf 0 (cut ↑i) fun v => Dif f (dd i v)
    have C2 := kato g (i := i) (.inr rfl) c0
    --> C2 : Integrable (fun x => (2 / π * ‖rr (i + 2) x‖⁻¹ - Wc (cut ↑i) ‖rr (i + 2) x‖) * f x ^ 2) volume ∧ ∫ (x : X), (2 / π * ‖rr (i + 2) x‖⁻¹ - Wc (cut ↑i) ‖rr (i + 2) x‖) * f x ^ 2 ≤ Kf 0 (cut ↑i) fun v => Dif f (dd i v)
    have b1 := g.1.sq.int.const_mul (rest i)
    --> b1 : Integrable (fun x => rest ↑i * f x ^ 2) volume
    have b2 := integrable_finsetSum _ fun k h => (J k h).1
    --> b2 : Integrable (fun a => ∑ i_1 ∈ Finset.range jumps, (rate (↑i) i_1 - Nk (↑i) i_1 (zz a) / Phi (zz a)) * f a ^ 2) volume
    have b3 := (g.1.sq.tame tame_id.1 i).const_mul ((1 - kappa 1) * sigma)
    --> b3 : Integrable (fun x => (1 - kappa 1) * sigma * (‖rr i x‖ * f x ^ 2)) volume
    have b4 := (g.1.sq.tame tame_inv.1 i).const_mul ((1 + kappa 2) * alpha)
    --> b4 : Integrable (fun x => (1 + kappa 2) * alpha * (‖rr i x‖⁻¹ * f x ^ 2)) volume
    have b6 := C2.1.const_mul (theta * share (i + 2 : Fin 3))
    --> b6 : Integrable (fun x => theta * share ↑(i + 2) * ((2 / π * ‖rr (i + 2) x‖⁻¹ - Wc (cut ↑i) ‖rr (i + 2) x‖) * f x ^ 2)) volume
    have b7 := C1.1.const_mul (theta * (1 - share (i + 1 : Fin 3)))
    --> b7 : Integrable (fun x => theta * (1 - share ↑(i + 1)) * ((2 / π * ‖rr (i + 1) x‖⁻¹ - Wc (cut ↑i) ‖rr (i + 1) x‖) * f x ^ 2)) volume
    have b5 := b6.fun_add b7
    --> b5 : Integrable (fun i_1 => theta * share ↑(i + 2) * ((2 / π * ‖rr (i + 2) i_1‖⁻¹ - Wc (cut ↑i) ‖rr (i + 2) i_1‖) * f i_1 ^ 2) + theta * (1 - share ↑(i + 1)) * ((2 / π * ‖rr (i + 1) i_1‖⁻¹ - Wc (cut ↑i) ‖rr (i + 1) i_1‖) * f i_1 ^ 2)) volume
    simp only [L, U]
    refine ⟨(b1.fun_add b2).fun_add ((b3.sub' b4).fun_add b5), ?_⟩
    rw [integral_add (b1.fun_add b2) ((b3.sub' b4).fun_add b5), integral_add b1 b2, integral_add (b3.sub' b4) b5, integral_sub b3 b4,
      integral_add b6 b7, integral_finsetSum _ fun k h => (J k h).1]
    simp only [integral_const_mul, R]
    linarith [mul_le_mul_of_nonneg_left C2.2 (mul_nonneg (theta_nn H) (sh (i + 2)).2.1),
      mul_le_mul_of_nonneg_left C1.2 (mul_nonneg (theta_nn H) (sub_nonneg.2 (sh (i + 1)).2.2))]
  have i1 := integrable_finsetSum Finset.univ fun i _ => (one i).1
  --> i1 : Integrable (fun a => ∑ i, L i a) volume
  have i2 := (du.sq.mul (K := 1) (gs_cont rb) fun x => by simpa [gs] using (rb_pd H).nn x).int.const_mul gain
  --> i2 : Integrable (fun x => gain * (gs rb x * ((Phi (zz x))⁻¹ * f x) ^ 2)) volume
  have I := integral_mono (g.1.sq.int.const_mul eLow) (i1.fun_add i2) fun x => by
    --> x : X  ⊢ eLow * f x ^ 2 ≤ ∑ i, L i x + gain * (gs rb x * ((Phi (zz x))⁻¹ * f x) ^ 2)
    refine (mul_le_mul_of_nonneg_right (point_ok H x) (sq_nonneg (f x))).trans_eq ?_
    --> ⊢ (∑ l, pot ↑l ‖rr l x‖ + total - Nj (zz x) / Phi (zz x) + gain * (ex rb (zz x) / Phi (zz x) ^ 2)) * f x ^ 2 = …
    simp only [L, ← Finset.sum_mul, Finset.sum_sub_distrib, ← Finset.sum_div, gs_ex, pot_eq, U,
      show (1 + kappa 2) * alpha = theta * (2 / π) by rw [theta]; /-> ⊢ (1 + kappa 2) * alpha = (1 + kappa 2) * alpha * π / 2 * (2 / π) -/ field_simp]
    simp [total, kinTop, Nj, Finset.sum_range_succ, Fin.sum_univ_three]; ring
  --> I : ∫ (x : X), eLow * f x ^ 2 ≤ ∫ (x : X), ∑ i, L i x + gain * (gs rb x * ((Phi (zz x))⁻¹ * f x) ^ 2)
  rw [integral_add i1 i2, integral_finsetSum _ fun i _ => (one i).1, integral_const_mul, integral_const_mul] at I
  --> I : eLow * ∫ (a : X), f a ^ 2 ≤ ∑ i, ∫ (a : X), L i a ∂volume + gain * ∫ (a : X), gs rb a * ((Phi (zz a))⁻¹ * f a) ^ 2 ∂volume
  have o0 := (one 0).2; have o1 := (one 1).2; have o2 := (one 2).2
  --> o0 : (∫ (x : X), L 0 x) + ∑ k ∈ Finset.range jumps, R 0 k ≤ ((1 - kappa 0) * ∫ (p : X), Tm (mass ↑0) ‖rr 0 p‖ * den f p) + (((1 - kappa 1) * sigma * ∫ (x : X), ‖rr 0 x‖ * f x ^ 2) - (1 + kappa 2) * alpha * ∫ (x : X), ‖rr 0 x‖⁻¹ * f x ^ 2)
  --> o1 : (∫ (x : X), L 1 x) + ∑ k ∈ Finset.range jumps, R 1 k ≤ ((1 - kappa 0) * ∫ (p : X), Tm (mass ↑1) ‖rr 1 p‖ * den f p) + (((1 - kappa 1) * sigma * ∫ (x : X), ‖rr 1 x‖ * f x ^ 2) - (1 + kappa 2) * alpha * ∫ (x : X), ‖rr 1 x‖⁻¹ * f x ^ 2)
  --> o2 : (∫ (x : X), L 2 x) + ∑ k ∈ Finset.range jumps, R 2 k ≤ ((1 - kappa 0) * ∫ (p : X), Tm (mass ↑2) ‖rr 2 p‖ * den f p) + (((1 - kappa 1) * sigma * ∫ (x : X), ‖rr 2 x‖ * f x ^ 2) - (1 + kappa 2) * alpha * ∫ (x : X), ‖rr 2 x‖⁻¹ * f x ^ 2)
  simp only [Fin.sum_univ_three, Fin.reduceAdd] at I P o0 o1 o2 ⊢
  --> I : eLow * ∫ (a : X), f a ^ 2 ≤ ∫ (a : X), L 0 a ∂volume + ∫ (a : X), L 1 a ∂volume + ∫ (a : X), L 2 a ∂volume + …
  --> P : … ≤ ∑ k ∈ Finset.range jumps, R 0 k + ∑ k ∈ Finset.range jumps, R 1 k + ∑ k ∈ Finset.range jumps, R 2 k
  --> ⊢ (long)
  linarith
end

/-! Parts 2 and 3 of the facts enclose the exact quadratic forms. -/

def Invo (n : ℕ) (p : ℕ → ℕ) : Prop := ∀ j < n, p j < n ∧ p (p j) = j

lemma Invo.sum {n : ℕ} {p : ℕ → ℕ} (h : Invo n p) {f g : ℕ → ℝ} (e : ∀ j < n, f (p j) = g j) :
    ∑ j ∈ Finset.range n, f j = ∑ j ∈ Finset.range n, g j := by
  refine (Finset.sum_nbij' p p ?_ ?_ ?_ ?_ ?_).symm <;> intro j hj <;> simp only [Finset.mem_range] at * <;> simp [h j hj, e j hj]

section
open Numerics hiding erf

lemma Invo.halve {n : ℕ} {p : ℕ → ℕ} (h : Invo n p) {t : ℕ → ℕ → ℝ} (s : ∀ j l, t j l = t l j) (e : ∀ j < n, ∀ l < n, t (p j) (p l) = t j l) :
    ∑ j ∈ Finset.range n, ∑ l ∈ Finset.range n, t j l =
      ∑ j ∈ Finset.range n, (count j (p j) : ℝ) * ∑ l ∈ Finset.range n, (count (min l (p l)) (min j (p j)) : ℝ) * t j l := by
  have c : ∀ a b, (count a b : ℝ) = 2 - count b a := fun a b => eq_sub_of_add_eq (by norm_cast; unfold count; /-> a b : ℕ  ⊢ ((if a < b then 2 else if a = b then 1 else 0) + if b < a then 2 else if b = a then 1 else 0) = 2 -/ split_ifs <;> omega)
  let R := fun j => ∑ l ∈ Finset.range n, (count (min l (p l)) (min j (p j)) : ℝ) * t j l
  have a : ∑ j ∈ Finset.range n, (count j (p j) : ℝ) * R j = ∑ j ∈ Finset.range n, (2 - count j (p j) : ℝ) * R j := h.sum fun j hj => by
    --> j : ℕ;  hj : j < n  ⊢ ↑(count (p j) (p (p j))) * R (p j) = (2 - ↑(count j (p j))) * R j
    rw [(h j hj).2, c]; congr 1
    --> ⊢ R (p j) = R j
    exact h.sum fun l hl => by rw [(h j hj).2, (h l hl).2, e j hj l hl, min_comm l, min_comm j]
  have b : ∑ j ∈ Finset.range n, R j = ∑ j ∈ Finset.range n, ∑ l ∈ Finset.range n, (2 - count (min l (p l)) (min j (p j)) : ℝ) * t j l :=
    Finset.sum_comm.trans (Finset.sum_congr rfl fun j _ => Finset.sum_congr rfl fun l _ => by rw [c, s])
  simp only [sub_mul, Finset.sum_sub_distrib, ← Finset.mul_sum, R] at a b
  --> a : ∑ x ∈ Finset.range n, ↑(count x (p x)) * ∑ l ∈ Finset.range n, ↑(count (min l (p l)) (min x (p x))) * t x l = 2 * ∑ i ∈ Finset.range n, ∑ l ∈ Finset.range n, ↑(count (min l (p l)) (min i (p i))) * t i l - ∑ x ∈ Finset.range n, ↑(count x (p x)) * ∑ l ∈ Finset.range n, ↑(count (min l (p l)) (min x (p x))) * t x l
  --> b : ∑ x ∈ Finset.range n, ∑ l ∈ Finset.range n, ↑(count (min l (p l)) (min x (p x))) * t x l = 2 * ∑ i ∈ Finset.range n, ∑ i_1 ∈ Finset.range n, t i i_1 - ∑ x ∈ Finset.range n, ∑ x_1 ∈ Finset.range n, ↑(count (min x_1 (p x_1)) (min x (p x))) * t x x_1
  linarith

/-- The multiplier of term `w`, or its inverse if `e = 1`. -/
def Wt (e w i : ℕ) : ℝ → ℝ :=
  if w = 0 then (if e = 0 then Tm (mass i) else fun r => (Tm (mass i) r)⁻¹) else if w + e = 2 then fun r => r⁻¹ else fun r => r
def Uw (e i : ℕ) : ℝ → ℝ := if e = 0 then fun r => r ^ 2 + (1 + mass i ^ 2) else fun r => (r ^ 2)⁻¹ + 1
def wa (w j : ℕ) : V3 := fun l => wid w j l
def ideal (e w : ℕ) (i : Fin 3) : ℝ := Fm (Kx (Wt e w i) i) size (coef e w i) (coef e w i) (wa w)

lemma Wt_tame (e w i : ℕ) : Tame (Wt e w i) := by unfold Wt; split_ifs; /-> h✝¹ : w = 0;  h✝ : e = 0  ⊢ Tame (Tm (mass i)) -/ exacts [tame_Tm _, tame_Tinv _, tame_inv.1, tame_id.1]
lemma Uw_tame (e i : ℕ) : Tame (Uw e i) := by unfold Uw; split_ifs; /-> h✝ : e = 0  ⊢ Tame fun r => r ^ 2 + (1 + mass i ^ 2) -/ exacts [(tame_sq.1.addc _).1, (tame_isq.1.addc _).1]
lemma Uw_nn (e i : ℕ) (r : ℝ) : 0 ≤ Uw e i r := by unfold Uw; /-> ⊢ 0 ≤ (if e = 0 then fun r => r ^ 2 + (1 + mass i ^ 2) else fun r => (r ^ 2)⁻¹ + 1) r -/ split_ifs <;> positivity

lemma Kx_swap (W : ℝ → ℝ) (k l : Fin 3) (a : V3) : Kx W l (fun m => a (2 * (k + m))) = Kx W (2 * (k + l)) a := by
  have d : det (fun m => a (2 * (k + m))) = det a := by fin_cases k <;> simp [det] <;> ring
  have b : bb (fun m => a (2 * (k + m))) l = bb a (2 * (k + l)) := by fin_cases k <;> fin_cases l <;> exact add_comm _ _
  simp only [Kx, d, b]

def pairD (i j l : ℕ) : ℝ := (width j i + width l i) * (widB 1 i j + widB 1 i l) +
  (width j ((i + 1) % 3) + width l ((i + 1) % 3)) * (width j ((i + 2) % 3) + width l ((i + 2) % 3))
def pairT (i j l : ℕ) : ℝ := 1 - pairD i j l * quarter j * quarter l / (widB 0 i j + widB 0 i l) * uInverse (hint i j l)

def element (e w i j l : ℕ) : ℝ :=
  if w = 0 then coef e w i l * horner (1 - i / 2) e (hint i j l) (pairT i j l) 0 (degree - (drop e i j + drop e i l)) / power32 (widB 0 i j + widB 0 i l)
  else if w + e = 2 then coef e w i l * (1 / (√(widB 1 i j + widB 1 i l) * pairD i j l))
  else coef e w i l * (1 / (√(widB 1 i j + widB 1 i l) * pairD i j l) * (widB 1 i j + widB 1 i l) / pairD i j l)

def rowGap (e w i j : ℕ) : ℝ := 2 * scale w * count j (twin i j) * coef e w i j * (∑ l ∈ Finset.range (min size (j + 6)),
  if order i l < order i j then element e w i j l else if order i l = order i j then element e w i j l / 2 else 0) - claim e w i j

lemma rowSlack_eq (i j : ℕ) : rowSlack i j = (∑ l ∈ Finset.range (min size (j + 6)), if |pairT i j l| < delta then 0 else 1 : ℕ) +
    ∑ e ∈ Finset.range 2, ∑ w ∈ Finset.range 3, worth w * |rowGap e w i j| := by
  simp only [rowSlack, rowGap, element, pairT, pairD, one]; rfl

lemma horner_eq (c e k : ℕ) (t : ℝ) : ∀ n d, horner c e k t d n = ∑ m ∈ Finset.range (n + 1), t ^ m * tay c e k (d + m)
  | 0, d => by rw [horner]; /-> ⊢ (if 0 = 0 then tay c e k d else tay c e k d + t * horner c e k t (d + 1) (0 - 1)) = ∑ m ∈ Finset.range (0 + 1), t ^ m * tay c e k (d + m) -/ simp
  | n + 1, d => by
    --> ⊢ horner c e k t d (n + 1) = ∑ m ∈ Finset.range (n + 1 + 1), t ^ m * tay c e k (d + m)
    rw [horner, if_neg (by omega), Nat.add_sub_cancel, horner_eq c e k t n, Finset.sum_range_succ' _ (n + 1), Finset.mul_sum, add_comm]
    --> ⊢ ∑ i ∈ Finset.range (n + 1), t * (t ^ i * tay c e k (d + 1 + i)) + tay c e k d = ∑ k_1 ∈ Finset.range (n + 1), t ^ (k_1 + 1) * tay c e k (d + (k_1 + 1)) + t ^ 0 * tay c e k (d + 0)
    simp [pow_succ', mul_assoc, add_assoc, add_comm 1]

variable (H : Facts)
include H

lemma moment_eq (i : ℕ) {k : ℕ} (hk : k ≤ uCount) (d : ℕ) :
    moment i k d = ∑ n ∈ Finset.range (sCount i), sWeight i n * Mo (2 * d + 2) (uNode k + exp (sStart + mesh * n)) := by
  have g : Gamma ((((2 * d + 2 : ℕ) : ℝ) + 1) / 2) = √π / 2 * ∏ j ∈ Finset.range d, ((j : ℝ) + 1.5) := by
    induction d with
    --> ⊢ Gamma ((↑(2 * 0 + 2) + 1) / 2) = √π / 2 * ∏ j ∈ Finset.range 0, (↑j + 1.5)
    | zero => norm_num [Gamma_32]
    | succ d ih =>
      --> ih : Gamma ((↑(2 * d + 2) + 1) / 2) = √π / 2 * ∏ j ∈ Finset.range d, (↑j + 1.5)
      --> ⊢ Gamma ((↑(2 * (d + 1) + 2) + 1) / 2) = √π / 2 * ∏ j ∈ Finset.range (d + 1), (↑j + 1.5)
      rw [show (((2 * (d + 1) + 2 : ℕ) : ℝ) + 1) / 2 = (((2 * d + 2 : ℕ) : ℝ) + 1) / 2 + 1 by push_cast; /-> ⊢ (2 * (↑d + 1) + 2 + 1) / 2 = (2 * ↑d + 2 + 1) / 2 + 1 -/ ring,
        Gamma_add_one (by positivity), ih, Finset.prod_range_succ]
      --> ⊢ (↑(2 * d + 2) + 1) / 2 * (√π / 2 * ∏ j ∈ Finset.range d, (↑j + 1.5)) = √π / 2 * ((∏ x ∈ Finset.range d, (↑x + 1.5)) * (↑d + 1.5))
      push_cast; /-> ⊢ (2 * ↑d + 2 + 1) / 2 * … = √π / 2 * ((∏ j ∈ Finset.range d, (↑j + 1.5)) * (↑d + 1.5)) -/ ring
  simp only [moment, Finset.mul_sum]
  --> ⊢ ∑ i_1 ∈ Finset.range (sCount i), (√π / 4 * ∏ j ∈ Finset.range d, (↑j + 1.5)) / √(uNode k) ^ (2 * d + 3) * (sWeight i i_1 * ratio ((uCount - k) % fine) d (i_1 + (uCount - k) / fine)) = …
  refine Finset.sum_congr rfl fun n _ => ?_
  --> n : ℕ;  x✝ : n ∈ Finset.range (sCount i)
  --> ⊢ … * (sWeight i n * ratio ((uCount - k) % fine) d (n + (uCount - k) / fine)) = …
  have u0 : 0 < uNode k := exp_pos _
  have f0 : (0 : ℝ) < fine := Nat.cast_pos.2 (fact% H 13).2.1
  have q : (((uCount - k) % fine : ℕ) : ℝ) + fine * ((uCount - k) / fine : ℕ) = uCount - k := by exact_mod_cast Nat.mod_add_div _ _
  have e : exp (sStart + mesh * n) = uNode k *
      exp (sStart - uStart + mesh * ((n + (uCount - k) / fine : ℕ) + ((((uCount - k) % fine : ℕ) : ℝ) - uCount) / fine)) := by
    rw [uNode, ← exp_add, eq_sub_of_add_eq q, Nat.cast_add]; congr 1; field_simp; /-> ⊢ (sStart + mesh * ↑n) * ↑fine = uStart * ↑fine + mesh * ↑k + (↑fine * (sStart - uStart) + mesh * (↑fine * (↑n + ↑((uCount - k) / fine)) + (↑uCount - ↑k - ↑fine * ↑((uCount - k) / fine) - ↑uCount))) -/ ring
  rw [Mo_eq _ (by positivity), g, e, ← mul_one_add, sqrt_mul u0.le, mul_pow, ratio]; /-> ⊢ … * (sWeight i n * (1 / √(1 + rexp (sStart - uStart + mesh * (↑(n + (uCount - k) / fine) + (↑((uCount - k) % fine) - ↑uCount) / ↑fine))) ^ (2 * d + 3))) = sWeight i n * ((√π / 2 * ∏ j ∈ Finset.range d, (↑j + 1.5)) / 2 / (√(uNode k) ^ (2 * d + 2 + 1) * √(1 + rexp (sStart - uStart + mesh * (↑(n + (uCount - k) / fine) + (↑((uCount - k) % fine) - ↑uCount) / ↑fine))) ^ (2 * d + 2 + 1))) -/ ring

lemma horner_ok (c e g : ℕ) {u t : ℝ} {k : ℕ} (hk : k ≤ uCount) (et : t = 1 - u * uInverse k) (ht : |t| ≤ delta) :
    |Jw (Wt e 0 (2 - 2 * c)) u - horner c e k t 0 (degree - g)| ≤ tableError (2 - 2 * c) / (8 / 7 * delta) ^ g * Jw (Uw e (2 - 2 * c)) (u / 16) := by
  have u0 : ∀ k, 0 < uNode k := fun _ => exp_pos _
  obtain ⟨m0, -, d0, d1⟩ := fact% H 13
  --> m0 : 0 < mesh;  d0 : 0 < delta;  d1 : delta ≤ 1 / 2
  have le : ruleError (2 - 2 * c) + (1 + ruleError (2 - 2 * c)) * (8 / 7 * delta) ^ (degree - g + 1) ≤ tableError (2 - 2 * c) / (8 / 7 * delta) ^ g := by
    have r := (fact% H 14) (2 - 2 * c) (by omega)
    --> r : 0 ≤ ruleError (2 - 2 * c)
    rw [le_div_iff₀ (by positivity), add_mul, mul_assoc, ← pow_add]
    --> ⊢ ruleError (2 - 2 * c) * (8 / 7 * delta) ^ g + (1 + ruleError (2 - 2 * c)) * (8 / 7 * delta) ^ (degree - g + 1 + g) ≤ tableError (2 - 2 * c)
    exact add_le_add (mul_le_of_le_one_right r (pow_le_one₀ (by positivity) (by linarith)))
      (mul_le_mul_of_nonneg_left (pow_le_pow_of_le_one (by positivity) (by linarith) (by omega)) (by positivity))
  refine le_trans ?_ (mul_le_mul_of_nonneg_right le (integral_nonneg fun r => by have := Uw_nn e (2 - 2 * c) r; dsimp; /-> r : ℝ;  this : 0 ≤ Uw e (2 - 2 * c) r  ⊢ 0 ≤ r ^ 2 * (Uw e (2 - 2 * c) r * rexp (-(u / 16) * r ^ 2)) -/ positivity))
  --> ⊢ … ≤ (ruleError (2 - 2 * c) + (1 + ruleError (2 - 2 * c)) * (8 / 7 * delta) ^ (degree - g + 1)) * Jw (Uw e (2 - 2 * c)) (u / 16)
  rw [horner_eq, show u = uNode k * (1 - t) by have := u0 k; rw [et, uInverse]; field_simp; /-> this : 0 < uNode k  ⊢ u = uNode k - (uNode k - u) -/ ring]
  --> ⊢ |Jw (Wt e 0 (2 - 2 * c)) (uNode k * (1 - t)) - ∑ m ∈ Finset.range (degree - g + 1), t ^ m * tay c e k (0 + m)| ≤ … * Jw (Uw e (2 - 2 * c)) (uNode k * (1 - t) / 16)
  simp only [tay, moments, zero_add]
  --> ⊢ |… - ∑ x ∈ Finset.range (degree - g + 1), t ^ x * (uNode k ^ x / ↑x.factorial * if e = 0 then moment (2 - 2 * c) k (x + 1) + mass (2 - 2 * c) ^ 2 * moment (2 - 2 * c) k x else moment (2 - 2 * c) k x)| ≤ …
  generalize 2 - 2 * c = i
  --> i : ℕ
  --> ⊢ |Jw (Wt e 0 i) (uNode k * (1 - t)) - ∑ x ∈ Finset.range (degree - g + 1), t ^ x * (uNode k ^ x / ↑x.factorial * if e = 0 then moment i k (x + 1) + mass i ^ 2 * moment i k x else moment i k x)| ≤ (ruleError i + (1 + ruleError i) * (8 / 7 * delta) ^ (degree - g + 1)) * Jw (Uw e i) (uNode k * (1 - t) / 16)
  refine le_of_eq_of_le ?_ (taylor_bound (m := mass i) (ε := ruleError i) (α := if e = 0 then 1 else 0) (β := if e = 0 then mass i ^ 2 else 1)
    (N := sCount i) (w := sWeight i) (s := fun n => exp (sStart + mesh * n)) (fun _ => exp_pos _) (fun r hr => ?_) (by positivity) (by positivity)
    (Wt_tame e 0 i) (Uw_tame e i) (fun r hr => ?_) (u0 k) ht d1 (degree - g + 1))
  --> ⊢ … = |Jw (Wt e 0 i) (uNode k * (1 - t)) - ∑ d ∈ Finset.range (degree - g + 1), t ^ d * (uNode k ^ d / ↑d.factorial * ((if e = 0 then 1 else 0) * ∑ n ∈ Finset.range (sCount i), sWeight i n * Mo (2 * (d + 1) + 2) (uNode k + rexp (sStart + mesh * ↑n)) + (if e = 0 then mass i ^ 2 else 1) * ∑ n ∈ Finset.range (sCount i), sWeight i n * Mo (2 * d + 2) (uNode k + rexp (sStart + mesh * ↑n))))|
  · simp only [← moment_eq H i hk]
    --> ⊢ … = |Jw (Wt e 0 i) (uNode k * (1 - t)) - ∑ x ∈ Finset.range (degree - g + 1), t ^ x * (uNode k ^ x / ↑x.factorial * ((if e = 0 then 1 else 0) * moment i k (x + 1) + (if e = 0 then mass i ^ 2 else 1) * moment i k x))|
    by_cases h : e = 0 <;> simp only [h, if_true, if_false, one_mul, zero_mul, zero_add]
  --> r : ℝ;  hr : 0 < r
  --> ⊢ |(Tm (mass i) r)⁻¹ - ∑ n ∈ Finset.range (sCount i), sWeight i n * rexp (-rexp (sStart + mesh * ↑n) * r ^ 2)| ≤ ruleError i * (1 + (r ^ 2 + mass i ^ 2)⁻¹)
  · refine le_of_eq_of_le ?_ (trapezoid m0 sStart (mass i) (sCount i) (y := r ^ 2 + mass i ^ 2) (by positivity) (by nlinarith))
    --> ⊢ … = |(√(r ^ 2 + mass i ^ 2))⁻¹ - ∑ n ∈ Finset.range (sCount i), mesh / √π * rexp ((sStart + mesh * ↑n) / 2 - (r ^ 2 + mass i ^ 2) * rexp (sStart + mesh * ↑n))|
    refine congrArg (fun s => |(Tm (mass i) r)⁻¹ - s|) (Finset.sum_congr rfl fun n _ => ?_)
    --> n : ℕ;  x✝ : n ∈ Finset.range (sCount i)
    --> ⊢ sWeight i n * rexp (-rexp (sStart + mesh * ↑n) * r ^ 2) = mesh / √π * rexp ((sStart + mesh * ↑n) / 2 - (r ^ 2 + mass i ^ 2) * rexp (sStart + mesh * ↑n))
    rw [sWeight, mul_assoc, ← exp_add]; congr 2; /-> ⊢ (sStart + mesh * ↑n) / 2 - mass i ^ 2 * rexp (sStart + mesh * ↑n) + -rexp (sStart + mesh * ↑n) * r ^ 2 = (sStart + mesh * ↑n) / 2 - … -/ ring
  --> r : ℝ;  hr : 0 < r
  --> ⊢ Wt e 0 i r = ((if e = 0 then 1 else 0) * r ^ 2 + if e = 0 then mass i ^ 2 else 1) * (Tm (mass i) r)⁻¹ ∧ ((if e = 0 then 1 else 0) * r ^ 2 + if e = 0 then mass i ^ 2 else 1) * (1 + (r ^ 2 + mass i ^ 2)⁻¹) ≤ Uw e i r
  · have y : 0 < r ^ 2 + mass i ^ 2 := by positivity
    by_cases h : e = 0 <;> simp only [h, Wt, Uw, if_true, if_false, one_mul, zero_mul, zero_add]
    --> h : e = 0
    --> ⊢ Tm (mass i) r = (r ^ 2 + mass i ^ 2) * (Tm (mass i) r)⁻¹ ∧ (r ^ 2 + mass i ^ 2) * (1 + (r ^ 2 + mass i ^ 2)⁻¹) ≤ r ^ 2 + (1 + mass i ^ 2)
    · exact ⟨div_sqrt.symm, by rw [mul_add, mul_inv_cancel₀ y.ne']; /-> ⊢ (r ^ 2 + mass i ^ 2) * 1 + 1 ≤ r ^ 2 + (1 + mass i ^ 2) -/ linarith⟩
    --> h : ¬e = 0  ⊢ True ∧ 1 + (r ^ 2 + mass i ^ 2)⁻¹ ≤ (r ^ 2)⁻¹ + 1
    · exact ⟨trivial, by rw [add_comm]; gcongr; /-> ⊢ r ^ 2 ≤ r ^ 2 + mass i ^ 2 -/ nlinarith⟩

lemma wa_pos (w : ℕ) : Pos size (wa w) := by
  have p : Pos size (wa 1) := fun j hj l => ((fact% H 17).2 j (Finset.mem_range.1 hj) l l.2).1
  cases w; /-> ⊢ Pos size (wa 0) -/ exacts [p.dual, p]

lemma element_ok (e w : ℕ) {i : Fin 3} (hi : i ≠ 1) {j l : ℕ} (hj : j ∈ Finset.range size) (hl : l ∈ Finset.range size) (ht : |pairT i j l| ≤ delta) :
    |coef e w i l * Kx (Wt e w i) i (wa w j + wa w l) - scale w * element e w i j l| ≤
      if w = 0 then |coef e w i l| * (tableError i / (8 / 7 * delta) ^ (drop e i j + drop e i l) / 64 *
        Kx (Uw e i) i ((fun k => wa 0 j k / 16) + fun k => wa 0 l k / 16)) else 0 := by
  have pd := (wa_pos H w).pd hj hl
  --> pd : PD (wa w j + wa w l)
  have eB : ∀ w, widB w i j + widB w i l = bb (wa w j + wa w l) i := fun w => add_add_add_comm _ _ _ _
  have eD : pairD i j l = det (wa 1 j + wa 1 l) := by rw [det_cyc i, pairD, eB]; /-> ⊢ (width j ↑i + width l ↑i) * bb (wa 1 j + wa 1 l) i + (width j ((↑i + 1) % 3) + width l ((↑i + 1) % 3)) * (width j ((↑i + 2) % 3) + width l ((↑i + 2) % 3)) = (wa 1 j + wa 1 l) i * bb (wa 1 j + wa 1 l) i + (wa 1 j + wa 1 l) (i + 1) * (wa 1 j + wa 1 l) (i + 2) -/ rfl
  simp only [element, eB, eD, power32]
  rcases w with _ | w
  swap
  --> pd : PD (wa (w + 1) j + wa (w + 1) l)  ⊢ (long)
  · rw [show wa (w + 1) = wa 1 from rfl] at pd ⊢
    --> pd : PD (wa 1 j + wa 1 l)  ⊢ (long)
    simp only [Wt, scale, if_neg (Nat.add_one_ne_zero w), abs_nonpos_iff]
    --> ⊢ (coef e (w + 1) (↑i) l * Kx (if w + 1 + e = 2 then fun r => r⁻¹ else fun r => r) i (wa 1 j + wa 1 l) - 2 * π * √π ^ 3 * if w + 1 + e = 2 then coef e (w + 1) (↑i) l * (1 / (√(bb (wa 1 j + wa 1 l) i) * det (wa 1 j + wa 1 l))) else coef e (w + 1) (↑i) l * (1 / (√(bb (wa 1 j + wa 1 l) i) * det (wa 1 j + wa 1 l)) * bb (wa 1 j + wa 1 l) i / det (wa 1 j + wa 1 l))) = 0
    split_ifs <;> simp only [Kx_forms pd]
    --> h✝ : w + 1 + e = 2
    --> ⊢ coef e (w + 1) (↑i) l * (2 * π * √π ^ 3 * …) - 2 * π * √π ^ 3 * (coef e (w + 1) (↑i) l * (1 / …)) = 0
    · ring
    --> h✝ : ¬w + 1 + e = 2
    --> ⊢ coef e (w + 1) (↑i) l * (2 * π * √π ^ 3 * (√(bb (wa 1 j + wa 1 l) i) / (det (wa 1 j + wa 1 l) * det (wa 1 j + wa 1 l)))) - 2 * π * √π ^ 3 * (coef e (w + 1) (↑i) l * …) = 0
    · nth_rw 1 [← div_sqrt (x := bb _ _)]; /-> ⊢ coef e (w + 1) (↑i) l * (2 * π * √π ^ 3 * (bb (wa 1 j + wa 1 l) i / √(bb (wa 1 j + wa 1 l) i) / …)) - … = 0 -/ ring
  --> pd : PD (wa 0 j + wa 0 l)  ⊢ (long)
  have et : pairT i j l = 1 - det (wa 0 j + wa 0 l) / bb (wa 0 j + wa 0 l) i * uInverse (hint i j l) := by
    have k : ∀ a b : V3, 0 < det a → 0 < det b → det (a + b) * (1 / (4 * det a)) * (1 / (4 * det b)) = det (dual a + dual b) := fun a b p q => by
      --> a b : V3;  p : 0 < det a;  q : 0 < det b
      --> ⊢ det (a + b) * (1 / (4 * det a)) * (1 / (4 * det b)) = det (dual a + dual b)
      rw [det.eq_1 (dual a + _)]; simp only [dual, Pi.add_apply]; field_simp; simp only [det, Pi.add_apply]; ring
    rw [pairT, eB, eD]
    --> ⊢ 1 - det (wa 1 j + wa 1 l) * quarter j * quarter l / bb (wa 0 j + wa 0 l) i * uInverse (hint (↑i) j l) = …
    exact congrArg (fun x => 1 - x / bb (wa 0 j + wa 0 l) i * uInverse (hint i j l)) (k _ _ (PD.pos (wa_pos H 1 j hj)).1 (PD.pos (wa_pos H 1 l hl)).1)
  have s : ((fun k => wa 0 j k / 16) + fun k => wa 0 l k / 16) = fun k => (wa 0 j + wa 0 l) k / 16 := by funext k; /-> k : Fin 3  ⊢ ((fun k => wa 0 j k / 16) + fun k => wa 0 l k / 16) k = (wa 0 j + wa 0 l) k / 16 -/ simp [add_div]
  rw [s, if_pos rfl, if_pos rfl]
  --> ⊢ |coef e 0 (↑i) l * Kx (Wt e 0 ↑i) i (wa 0 j + wa 0 l) - scale 0 * (coef e 0 (↑i) l * horner (1 - ↑i / 2) e (hint (↑i) j l) (pairT (↑i) j l) 0 (degree - (drop e (↑i) j + drop e (↑i) l)) / (bb (wa 0 j + wa 0 l) i * √(bb (wa 0 j + wa 0 l) i)))| ≤ |coef e 0 (↑i) l| * (… * Kx (Uw e ↑i) i fun k => (wa 0 j + wa 0 l) k / 16)
  generalize wa 0 j + wa 0 l = a at pd et
  --> a : V3;  pd : PD a;  et : pairT (↑i) j l = 1 - det a / bb a i * uInverse (hint (↑i) j l)
  --> ⊢ |coef e 0 (↑i) l * Kx (Wt e 0 ↑i) i a - scale 0 * (… / (bb a i * √(bb a i)))| ≤ |coef e 0 (↑i) l| * (… * Kx (Uw e ↑i) i fun k => a k / 16)
  have B0 := pd.2 i
  --> B0 : 0 < bb a i
  have L := horner_ok H (1 - i / 2) e (drop e i j + drop e i l) (k := hint i j l) (min_le_right _ _) et ht
  --> L : |Jw (Wt e 0 (2 - 2 * (1 - ↑i / 2))) (det a / bb a i) - horner (1 - ↑i / 2) e (hint (↑i) j l) (pairT (↑i) j l) 0 (degree - (drop e (↑i) j + drop e (↑i) l))| ≤ tableError (2 - 2 * (1 - ↑i / 2)) / (8 / 7 * delta) ^ (drop e (↑i) j + drop e (↑i) l) * Jw (Uw e (2 - 2 * (1 - ↑i / 2))) (det a / bb a i / 16)
  rw [show 2 - 2 * (1 - (i : ℕ) / 2) = i by omega] at L
  --> L : |Jw (Wt e 0 ↑i) (det a / bb a i) - …| ≤ tableError ↑i / … * Jw (Uw e ↑i) (det a / bb a i / 16)
  have b16 : bb (fun k => a k / 16) i = bb a i / 4 ^ 2 := by simp only [bb]; /-> ⊢ a (i + 1) / 16 + a (i + 2) / 16 = (a (i + 1) + a (i + 2)) / 4 ^ 2 -/ ring
  have d16 : det (fun k => a k / 16) / (bb a i / 4 ^ 2) = det a / bb a i / 16 := by simp only [det]; field_simp; /-> ⊢ (a 1 * (a 0 + a 2) + a 0 * a 2) * 4 ^ 2 = 16 * (a 1 * (a 0 + a 2) + a 0 * a 2) -/ ring
  have c : c3 (bb a i) = √π ^ 3 / (bb a i * √(bb a i)) := by rw [c3, sqrt_div pi_pos.le, div_pow, pow_succ (√(bb _ _)), sq_sqrt B0.le]
  have c16 : c3 (bb a i / 4 ^ 2) = 64 * c3 (bb a i) := by
    rw [c3, c3, ← div_mul, sqrt_mul' _ (by positivity), sqrt_sq four_pos.le]; /-> ⊢ (√(π / bb a i) * 4) ^ 3 = 64 * √(π / bb a i) ^ 3 -/ ring
  have p : 0 < 4 * π * c3 (bb a i) := by rw [c]; /-> ⊢ 0 < 4 * π * (√π ^ 3 / (bb a i * √(bb a i))) -/ positivity
  refine le_of_eq_of_le ?_ ((mul_le_mul_of_nonneg_left L (abs_nonneg (coef e 0 i l * (4 * π * c3 (bb a i))))).trans_eq ?_)
  --> ⊢ … = |coef e 0 (↑i) l * (4 * π * c3 (bb a i))| * |Jw (Wt e 0 ↑i) (det a / bb a i) - horner (1 - ↑i / 2) e (hint (↑i) j l) (pairT (↑i) j l) 0 (degree - (drop e (↑i) j + drop e (↑i) l))|
  · rw [← abs_mul, Kx, c, scale, if_pos rfl]; congr 1; /-> ⊢ coef e 0 (↑i) l * (4 * π * (√π ^ 3 / (bb a i * √(bb a i))) * Jw (Wt e 0 ↑i) (det a / bb a i)) - 4 * π * √π ^ 3 * … = coef e 0 (↑i) l * (4 * π * (√π ^ 3 / (bb a i * √(bb a i)))) * (Jw (Wt e 0 ↑i) (det a / bb a i) - …) -/ ring
  --> ⊢ |coef e 0 (↑i) l * (4 * π * c3 (bb a i))| * (… * Jw (Uw e ↑i) (det a / bb a i / 16)) = |coef e 0 (↑i) l| * (tableError ↑i / (8 / 7 * delta) ^ (drop e (↑i) j + drop e (↑i) l) / 64 * Kx (Uw e ↑i) i fun k => a k / 16)
  · rw [abs_mul, abs_of_pos p, Kx, b16, d16, c16]; /-> ⊢ |coef e 0 (↑i) l| * (4 * π * c3 (bb a i)) * … = |coef e 0 (↑i) l| * (… * (4 * π * (64 * c3 (bb a i)) * Jw (Uw e ↑i) (det a / bb a i / 16))) -/ ring

lemma errorElement_eq (e : ℕ) (i : Fin 3) {j : ℕ} (hj : j ∈ Finset.range size) :
    Kx (Uw e i) i ((fun k => wa 0 j k / 16) + fun k => wa 0 j k / 16) = errorElement e i j := by
  have pd : PD ((fun k => wa 0 j k / 16) + fun k => wa 0 j k / 16) := .pos fun k => by have := wa_pos H 0 j hj k; dsimp; /-> k : Fin 3;  this : 0 < wa 0 j k  ⊢ 0 < wa 0 j k / 16 + wa 0 j k / 16 -/ positivity
  have b : (wid 0 j ((i + 1) % 3) + wid 0 j ((i + 2) % 3)) / 8 = bb ((fun k => wa 0 j k / 16) + fun k => wa 0 j k / 16) i := by
    show bb (wa 0 j) i / 8 = _; simp only [bb, Pi.add_apply]; /-> ⊢ (wa 0 j (i + 1) + wa 0 j (i + 2)) / 8 = wa 0 j (i + 1) / 16 + wa 0 j (i + 1) / 16 + (wa 0 j (i + 2) / 16 + wa 0 j (i + 2) / 16) -/ ring
  have d : det3 (wid 0 j 0) (wid 0 j 1) (wid 0 j 2) / 64 = det ((fun k => wa 0 j k / 16) + fun k => wa 0 j k / 16) := by
    show det (wa 0 j) / 64 = _; simp only [det, Pi.add_apply]; /-> ⊢ (wa 0 j 0 * wa 0 j 1 + wa 0 j 1 * wa 0 j 2 + wa 0 j 2 * wa 0 j 0) / 64 = (wa 0 j 0 / 16 + wa 0 j 0 / 16) * (wa 0 j 1 / 16 + wa 0 j 1 / 16) + (wa 0 j 1 / 16 + wa 0 j 1 / 16) * (wa 0 j 2 / 16 + wa 0 j 2 / 16) + (wa 0 j 2 / 16 + wa 0 j 2 / 16) * (wa 0 j 0 / 16 + wa 0 j 0 / 16) -/ ring
  simp only [errorElement, b, d, Kx, c3, Uw]
  congr 1
  have u := div_pos pd.1 (pd.2 i)
  --> u : 0 < det ((fun k => wa 0 j k / 16) + fun k => wa 0 j k / 16) / bb ((fun k => wa 0 j k / 16) + fun k => wa 0 j k / 16) i
  --> ⊢ (long)
  have g5 : Gamma (5 / 2) = 3 * √π / 4 := by
    rw [show (5 / 2 : ℝ) = 3 / 2 + 1 by norm_num, Gamma_add_one (by norm_num), Gamma_32]; /-> ⊢ 3 / 2 * (√π / 2) = 3 * √π / 4 -/ ring
  split_ifs <;> simp only [(tame_sq.1.addc _).2 _ u, (tame_isq.1.addc _).2 _ u, tame_sq.2, tame_isq.2, Mo_eq _ u] <;>
    norm_num [g5, Gamma_32, Gamma_one_half_eq, -one_div] <;> ring

lemma mirror_ok {k : Fin 3} (hk : k = 2 ∨ k = 1 ∧ same = 1) : Invo size (mirror k) ∧ ∀ j < size,
    psi (mirror k j) = psi j ∧ (∀ w, wa w (mirror k j) = fun m => wa w j (2 * (k + m))) ∧
    ∀ e, ∀ w < 3, ∀ l : Fin 3, coef e w l (mirror k j) = coef e w (2 * (k + l) : Fin 3) j := by
  have f := fun j hj => ((fact% H 16) k k.2 j hj).resolve_left (by rw [valid, if_pos] <;> omega)
  --> f : ∀ j < size, mirror (↑k) j < size ∧ mirror (↑k) (mirror (↑k) j) = j ∧ (∀ h < 2, psiPart (mirror (↑k) j) h = psiPart j h) ∧ ∀ l < 3, width (mirror (↑k) j) l = width j (2 * (↑k + l) % 3) ∧ ∀ w < 3, ∀ h < 2, auxPart (mirror (↑k) j) w l h = auxPart j w (2 * (↑k + l) % 3) h
  refine ⟨fun j hj => ⟨(f j hj).1, (f j hj).2.1⟩, fun j hj => ?_⟩
  --> j : ℕ;  hj : j < size
  obtain ⟨-, -, p, q⟩ := f j hj
  --> p : ∀ h < 2, psiPart (mirror (↑k) j) h = psiPart j h
  --> q : ∀ l < 3, width (mirror (↑k) j) l = width j (2 * (↑k + l) % 3) ∧ ∀ w < 3, ∀ h < 2, auxPart (mirror (↑k) j) w l h = auxPart j w (2 * (↑k + l) % 3) h
  generalize mirror k j = n at p q
  --> n : ℕ;  p : ∀ h < 2, psiPart n h = psiPart j h
  --> q : ∀ l < 3, width n l = width j (2 * (↑k + l) % 3) ∧ ∀ w < 3, ∀ h < 2, auxPart n w l h = auxPart j w (2 * (↑k + l) % 3) h
  --> ⊢ psi n = psi j ∧ (∀ (w : ℕ), wa w n = fun m => wa w j (2 * (k + m))) ∧ ∀ (e w : ℕ), w < 3 → ∀ (l : Fin 3), coef e w (↑l) n = coef e w (↑(2 * (k + l))) j
  have v : ∀ l : Fin 3, ((2 * (k + l) : Fin 3) : ℕ) = 2 * (k + l : ℕ) % 3 := fun l => by fin_cases k <;> fin_cases l <;> rfl
  have a : psi n = psi j := by simp [psi, p]
  have w1 := fun l hl => (q l hl).1
  --> w1 : ∀ l < 3, width n l = width j (2 * (↑k + l) % 3)
  have r : ∀ w < 3, ∀ l < 3, raw w l n = raw w (2 * (k + l) % 3) j := fun w hw l hl => by simp [raw, (q l hl).2 w hw]
  have d : widthD n = widthD j := by
    simp (disch := omega) only [widthD, det3, w1]; /-> ⊢ width j (2 * (↑k + 0) % 3) * width j (2 * (↑k + 1) % 3) + width j (2 * (↑k + 1) % 3) * width j (2 * (↑k + 2) % 3) + width j (2 * (↑k + 2) % 3) * width j (2 * (↑k + 0) % 3) = width j 0 * width j 1 + width j 1 * width j 2 + width j 2 * width j 0 -/ fin_cases k <;> simp <;> ring
  have df : defect n = defect j := by
    simp (disch := omega) only [defect, a, Finset.sum_range_succ, Finset.sum_range_zero, r]; fin_cases k <;> simp <;> ring
  exact ⟨a, fun w => funext fun m => by simp only [wa, wid, d, v, w1 m m.2], fun e w hw l => by simp only [coef, aux, a, d, df, v, r w hw l l.2]⟩

lemma term_swap {k : Fin 3} (hk : k = 2 ∨ k = 1 ∧ same = 1) (W : ℝ → ℝ) (w : ℕ) (i : Fin 3) {j l : ℕ} (hj : j < size) (hl : l < size) :
    Kx W i (wa w (mirror k j) + wa w (mirror k l)) = Kx W (2 * (k + i)) (wa w j + wa w l) := by
  rw [((mirror_ok H hk).2 j hj).2.1, ((mirror_ok H hk).2 l hl).2.1, ← Kx_swap]; /-> ⊢ Kx W i ((fun m => wa w j (2 * (k + m))) + fun m => wa w l (2 * (k + m))) = Kx W i fun m => (wa w j + wa w l) (2 * (k + m)) -/ rfl

lemma slack_ok {i : Fin 3} (hi : i ≠ 1) (hs : slack i < 1) {j : ℕ} (hj : j ∈ Finset.range size) : 0 ≤ rowSlacks (1 - i / 2) j ∧
    (count j (twin i j) ≠ 0 → (∀ l < min size (j + 6), |pairT i j l| < delta) ∧ ∀ e < 2, ∀ w < 3, worth w * |rowGap e w i j| ≤ rowSlacks (1 - i / 2) j) := by
  have p1 := fun j e w (hw : w ∈ Finset.range 3) => mul_nonneg ((fact% H 18).1 w (Finset.mem_range.1 hw)).le (abs_nonneg (rowGap e w i j))
  --> p1 : ∀ (j e w : ℕ), w ∈ Finset.range 3 → 0 ≤ worth w * |rowGap e w (↑i) j|
  have p2 := fun j e (_ : e ∈ Finset.range 2) => Finset.sum_nonneg (p1 j e)
  --> p2 : ∀ (j e : ℕ), e ∈ Finset.range 2 → 0 ≤ ∑ i_1 ∈ Finset.range 3, worth i_1 * |rowGap e i_1 (↑i) j|
  have ii : 2 - 2 * (1 - (i : ℕ) / 2) = i := by omega
  have nn : ∀ j ∈ Finset.range size, 0 ≤ rowSlacks (1 - i / 2) j := fun j _ => by
    --> hj : j✝ ∈ Finset.range size  ⊢ 0 ≤ rowSlacks (1 - ↑i / 2) j
    rw [rowSlacks, ii, rowSlack_eq]; /-> ⊢ 0 ≤ if count j (twin (↑i) j) = 0 then 0 else ↑(∑ l ∈ Finset.range (min size (j + 6)), if |pairT (↑i) j l| < delta then 0 else 1) + ∑ e ∈ Finset.range 2, ∑ w ∈ Finset.range 3, worth w * |rowGap e w (↑i) j| -/ exact ite_nonneg le_rfl (add_nonneg (Nat.cast_nonneg _) (Finset.sum_nonneg (p2 j)))
  refine ⟨nn j hj, fun h => ?_⟩
  --> h : count j (twin (↑i) j) ≠ 0
  --> ⊢ (∀ l < min size (j + 6), |pairT (↑i) j l| < delta) ∧ ∀ e < 2, ∀ w < 3, worth w * |rowGap e w (↑i) j| ≤ rowSlacks (1 - ↑i / 2) j
  have lt := (Finset.single_le_sum nn hj).trans_lt hs
  --> lt : rowSlacks (1 - ↑i / 2) j < 1
  rw [rowSlacks, ii, if_neg h, rowSlack_eq] at lt ⊢
  --> lt : ↑(∑ l ∈ Finset.range (min size (j + 6)), if |pairT (↑i) j l| < delta then 0 else 1) + ∑ e ∈ Finset.range 2, ∑ w ∈ Finset.range 3, worth w * |rowGap e w (↑i) j| < 1
  --> ⊢ … ∧ ∀ e < 2, ∀ w < 3, worth w * |rowGap e w (↑i) j| ≤ ↑(∑ l ∈ Finset.range (min size (j + 6)), if |pairT (↑i) j l| < delta then 0 else 1) + ∑ e ∈ Finset.range 2, ∑ w ∈ Finset.range 3, worth w * |rowGap e w (↑i) j|
  refine ⟨fun l hl => ?_, fun e he w hw => le_add_of_nonneg_of_le (Nat.cast_nonneg _)
    ((Finset.single_le_sum (p1 j e) (Finset.mem_range.2 hw)).trans (Finset.single_le_sum (p2 j) (Finset.mem_range.2 he)))⟩
  --> l : ℕ;  hl : l < min size (j + 6)  ⊢ |pairT (↑i) j l| < delta
  simpa using Finset.sum_eq_zero_iff.1 (Nat.cast_lt_one.1 (lt_of_add_lt_of_nonneg_left lt (Finset.sum_nonneg (p2 j)))) l (Finset.mem_range.2 hl)

lemma form_ok {e w : ℕ} (he : e < 2) (hw : w < 3) {i : Fin 3} (hi : i ≠ 1) (hs : slack i < 1) : |ideal e w i - form e w i| ≤ formError e w i := by
  have far : ∀ j, ∀ l ∈ Finset.range size, ¬l < min size (j + 6) → count (order i l) (order i j) = 0 := fun j l hl h => by
    --> j l : ℕ;  hl : l ∈ Finset.range size;  h : ¬l < min size (j + 6)
    --> ⊢ count (order (↑i) l) (order (↑i) j) = 0
    rw [Finset.mem_range] at hl
    --> hl : l < size
    have := ((fact% H 17).2 l hl 0 (by omega)).2
    --> this : l < mirror 2 l + 6
    have : order i j < order i l := by unfold order twin; /-> ⊢ min j (if ↑i = 2 then mirror 2 j else j) < min l (if ↑i = 2 then mirror 2 l else l) -/ split_ifs <;> omega
    rw [count, if_neg (by omega), if_neg (by omega)]
  have m := mirror_ok H (k := 2) (.inl rfl)
  --> m : Invo size (mirror ↑2) ∧ ∀ j < size, psi (mirror (↑2) j) = psi j ∧ (∀ (w : ℕ), wa w (mirror (↑2) j) = fun m => wa w j (2 * (2 + m))) ∧ ∀ (e w : ℕ), w < 3 → ∀ (l : Fin 3), coef e w (↑l) (mirror (↑2) j) = coef e w (↑(2 * (2 + l))) j
  have inv : Invo size (twin i) := by unfold twin; split_ifs; /-> h✝ : ↑i = 2  ⊢ Invo size fun j => mirror 2 j -/ exacts [m.1, fun j hj => ⟨hj, rfl⟩]
  let D := fun j l => coef e w i j * (coef e w i l * Kx (Wt e w i) i (wa w j + wa w l) - scale w * element e w i j l)
  have eq : ideal e w i - form e w i = ∑ j ∈ Finset.range size, (∑ l ∈ Finset.range size,
      (count j (twin i j) : ℝ) * (count (order i l) (order i j) : ℝ) * D j l + if count j (twin i j) = 0 then 0 else rowGap e w i j) := by
    rw [ideal, Fm, inv.halve (fun j l => by rw [add_comm, mul_comm (coef _ _ _ j)]), form, ← Finset.sum_sub_distrib]
    --> ⊢ ∑ x ∈ Finset.range size, (↑(count x (twin (↑i) x)) * ∑ l ∈ Finset.range size, ↑(count (min l (twin (↑i) l)) (min x (twin (↑i) x))) * (coef e w (↑i) x * coef e w (↑i) l * Kx (Wt e w ↑i) i (wa w x + wa w l)) - if count x (twin (↑i) x) = 0 then 0 else claim e w (↑i) x) = …
    · refine Finset.sum_congr rfl fun j _ => ?_
      --> j : ℕ;  x✝ : j ∈ Finset.range size
      --> ⊢ (↑(count j (twin (↑i) j)) * ∑ l ∈ Finset.range size, ↑(count (min l (twin (↑i) l)) (min j (twin (↑i) j))) * (coef e w (↑i) j * coef e w (↑i) l * Kx (Wt e w ↑i) i (wa w j + wa w l)) - if count j (twin (↑i) j) = 0 then 0 else claim e w (↑i) j) = … + …
      split_ifs with h
      --> h : count j (twin (↑i) j) = 0
      --> ⊢ ↑(count j (twin (↑i) j)) * ∑ l ∈ Finset.range size, ↑(count (min l (twin (↑i) l)) (min j (twin (↑i) j))) * (coef e w (↑i) j * coef e w (↑i) l * Kx (Wt e w ↑i) i (wa w j + wa w l)) - 0 = ∑ l ∈ Finset.range size, ↑(count j (twin (↑i) j)) * ↑(count (order (↑i) l) (order (↑i) j)) * D j l + 0
      · simp [h]
      --> h : ¬count j (twin (↑i) j) = 0  ⊢ … - claim e w (↑i) j = … + rowGap e w (↑i) j
      have k : ∀ (a b : ℕ) (x : ℝ), (if a < b then x else if a = b then x / 2 else 0) = count a b * x / 2 := fun a b x => by
        --> a b : ℕ;  x : ℝ  ⊢ (if a < b then x else if a = b then x / 2 else 0) = ↑(count a b) * x / 2
        unfold count; /-> ⊢ (if a < b then x else if a = b then x / 2 else 0) = ↑(if a < b then 2 else if a = b then 1 else 0) * x / 2 -/ split_ifs <;> push_cast <;> ring
      simp only [rowGap, k]
      --> ⊢ … = … + (2 * scale w * ↑(count j (twin (↑i) j)) * coef e w (↑i) j * ∑ x ∈ Finset.range (min size (j + 6)), ↑(count (order (↑i) x) (order (↑i) j)) * element e w (↑i) j x / 2 - claim e w (↑i) j)
      rw [Finset.sum_subset (Finset.range_mono (min_le_left size (j + 6))) fun l a b => by simp [far j l a (mt Finset.mem_range.2 b)],
        ← add_sub_assoc, sub_left_inj]
      --> ⊢ … = … + … * ∑ x ∈ Finset.range size, …
      simp only [Finset.mul_sum, ← Finset.sum_add_distrib, ← order.eq_1, D]
      exact Finset.sum_congr rfl fun l _ => by ring
    --> ⊢ ∀ j < size, ∀ l < size, coef e w (↑i) (twin (↑i) j) * coef e w (↑i) (twin (↑i) l) * Kx (Wt e w ↑i) i (wa w (twin (↑i) j) + wa w (twin (↑i) l)) = coef e w (↑i) j * coef e w (↑i) l * Kx (Wt e w ↑i) i (wa w j + wa w l)
    · intro j hj l hl
      --> j : ℕ;  hj : j < size;  l : ℕ;  hl : l < size
      obtain rfl | rfl : i = 0 ∨ i = 2 := by omega
      --> ⊢ coef e w (↑0) (twin (↑0) j) * coef e w (↑0) (twin (↑0) l) * Kx (Wt e w ↑0) 0 (wa w (twin (↑0) j) + wa w (twin (↑0) l)) = coef e w (↑0) j * coef e w (↑0) l * Kx (Wt e w ↑0) 0 (wa w j + wa w l)
      · rfl
      --> ⊢ coef e w (↑2) (twin (↑2) j) * coef e w (↑2) (twin (↑2) l) * Kx (Wt e w ↑2) 2 (wa w (twin (↑2) j) + wa w (twin (↑2) l)) = coef e w (↑2) j * coef e w (↑2) l * Kx (Wt e w ↑2) 2 (wa w j + wa w l)
      · exact congrArg₂ (· * ·) (congrArg₂ (· * ·) ((m.2 j hj).2.2 e w hw 2) ((m.2 l hl).2.2 e w hw 2)) (term_swap H (k := 2) (.inl rfl) _ w 2 hj hl)
  let B := fun j => if w = 0 then tableError i / 128 * ((coef e 0 i j / (8 / 7 * delta) ^ drop e i j) ^ 2 * errorElement e i j) else 0
  have c2 : ∀ a b, |(count a b : ℝ)| ≤ 2 := fun a b => by unfold count; /-> a b : ℕ  ⊢ |↑(if a < b then 2 else if a = b then 1 else 0)| ≤ 2 -/ split_ifs <;> norm_num
  have t0 : 0 ≤ tableError i := by have := (fact% H 14) i i.2; have := (fact% H 13).2.2.1; unfold tableError; /-> this✝ : 0 ≤ ruleError ↑i;  this : 0 < delta  ⊢ 0 ≤ ruleError ↑i + (1 + ruleError ↑i) * (8 / 7 * delta) ^ (degree + 1) -/ positivity
  have B0 : ∀ j l, 0 ≤ 2 * 2 * (B j + B l) := fun j l => by simp only [B, errorElement]; /-> j l : ℕ  ⊢ (long) -/ positivity
  have w0 := (fact% H 18).1 w hw
  --> w0 : 0 < worth w
  calc _ ≤ ∑ j ∈ Finset.range size, (∑ l ∈ Finset.range size, 2 * 2 * (B j + B l) + rowSlacks (1 - i / 2) j / worth w) := by
        rw [eq]
        --> ⊢ |∑ j ∈ Finset.range size, (∑ l ∈ Finset.range size, ↑(count j (twin (↑i) j)) * ↑(count (order (↑i) l) (order (↑i) j)) * D j l + if count j (twin (↑i) j) = 0 then 0 else rowGap e w (↑i) j)| ≤ …
        refine (Finset.abs_sum_le_sum_abs _ _).trans (Finset.sum_le_sum fun j hj => (abs_add_le _ _).trans
          (add_le_add ((Finset.abs_sum_le_sum_abs _ _).trans (Finset.sum_le_sum fun l hl => ?_)) ?_))
        swap
        --> j : ℕ;  hj : j ∈ Finset.range size
        --> ⊢ |if count j (twin (↑i) j) = 0 then 0 else rowGap e w (↑i) j| ≤ rowSlacks (1 - ↑i / 2) j / worth w
        · rw [le_div_iff₀' w0]; split_ifs with h
          --> h : count j (twin (↑i) j) = 0  ⊢ worth w * |0| ≤ rowSlacks (1 - ↑i / 2) j
          · simpa using (slack_ok H hi hs hj).1
          --> h : ¬count j (twin (↑i) j) = 0  ⊢ worth w * |rowGap e w (↑i) j| ≤ rowSlacks (1 - ↑i / 2) j
          · exact ((slack_ok H hi hs hj).2 h).2 e he w hw
        --> j : ℕ;  hj : j ∈ Finset.range size;  l : ℕ;  hl : l ∈ Finset.range size
        --> ⊢ |↑(count j (twin (↑i) j)) * ↑(count (order (↑i) l) (order (↑i) j)) * D j l| ≤ 2 * 2 * (B j + B l)
        by_cases z : count j (twin i j) = 0
        --> z : count j (twin (↑i) j) = 0
        · simpa only [z, Nat.cast_zero, zero_mul, abs_zero] using B0 j l
        --> z : ¬count j (twin (↑i) j) = 0
        by_cases n : l < min size (j + 6)
        swap; /-> n : ¬l < min size (j + 6) -/ simpa only [far j l hl n, Nat.cast_zero, zero_mul, mul_zero, abs_zero] using B0 j l
        --> n : l < min size (j + 6)
        simp only [D, abs_mul]
        --> ⊢ |↑(count j (twin (↑i) j))| * |…| * (|coef e w (↑i) j| * |coef e w (↑i) l * Kx (Wt e w ↑i) i (wa w j + wa w l) - scale w * element e w (↑i) j l|) ≤ 2 * 2 * (B j + B l)
        grw [c2, c2, element_ok H e w hi hj hl (((slack_ok H hi hs hj).2 z).1 l n).le]
        --> ⊢ 2 * 2 * (|coef e w (↑i) j| * if w = 0 then |coef e w (↑i) l| * (tableError ↑i / (8 / 7 * delta) ^ (drop e (↑i) j + drop e (↑i) l) / 64 * Kx (Uw e ↑i) i ((fun k => wa 0 j k / 16) + fun k => wa 0 l k / 16)) else 0) ≤ 2 * 2 * (B j + B l)
        by_cases h : w = 0
        swap; /-> h : ¬w = 0 -/ simp [B, h]
        --> h : w = 0
        subst h
        --> hw : 0 < 3
        --> eq : ideal e 0 i - form e 0 ↑i = ∑ j ∈ Finset.range size, (… + if count j (twin (↑i) j) = 0 then 0 else rowGap e 0 (↑i) j)
        --> w0 : 0 < worth 0
        --> ⊢ 2 * 2 * (|coef e 0 (↑i) j| * if 0 = 0 then |coef e 0 (↑i) l| * … else 0) ≤ 2 * 2 * (B j + B l)
        have := Kx_amgm (Uw_tame e i) (Uw_nn e i) i (a := fun k => wa 0 j k / 16) (b := fun k => wa 0 l k / 16)
          (fun k => div_pos (wa_pos H 0 j hj k) (by norm_num)) (fun k => div_pos (wa_pos H 0 l hl k) (by norm_num))
          (|coef e 0 i j| / (8 / 7 * delta) ^ drop e i j) (|coef e 0 i l| / (8 / 7 * delta) ^ drop e i l)
        rw [errorElement_eq H e i hj, errorElement_eq H e i hl, div_pow, div_pow, sq_abs, sq_abs] at this
        --> this : 2 * (|coef e 0 (↑i) j| / (8 / 7 * delta) ^ drop e (↑i) j) * (|coef e 0 (↑i) l| / (8 / 7 * delta) ^ drop e (↑i) l) * Kx (Uw e ↑i) i ((fun k => wa 0 j k / 16) + fun k => wa 0 l k / 16) ≤ coef e 0 (↑i) j ^ 2 / ((8 / 7 * delta) ^ drop e (↑i) j) ^ 2 * errorElement e (↑i) j + coef e 0 (↑i) l ^ 2 / ((8 / 7 * delta) ^ drop e (↑i) l) ^ 2 * errorElement e (↑i) l
        simp only [B, if_true, pow_add _ (drop _ _ _)]
        --> ⊢ 2 * 2 * (|coef e 0 (↑i) j| * (|coef e 0 (↑i) l| * (tableError ↑i / ((8 / 7 * delta) ^ drop e (↑i) j * (8 / 7 * delta) ^ drop e (↑i) l) / 64 * …))) ≤ 2 * 2 * (tableError ↑i / 128 * ((coef e 0 (↑i) j / (8 / 7 * delta) ^ drop e (↑i) j) ^ 2 * errorElement e (↑i) j) + tableError ↑i / 128 * ((coef e 0 (↑i) l / (8 / 7 * delta) ^ drop e (↑i) l) ^ 2 * errorElement e (↑i) l))
        generalize (8 / 7 * delta) ^ drop e i j = x at *
        --> x : ℝ
        --> this : 2 * (|coef e 0 (↑i) j| / x) * … * … ≤ coef e 0 (↑i) j ^ 2 / x ^ 2 * errorElement e (↑i) j + …
        --> ⊢ 2 * 2 * (|coef e 0 (↑i) j| * (|coef e 0 (↑i) l| * (tableError ↑i / (x * (8 / 7 * delta) ^ drop e (↑i) l) / 64 * …))) ≤ 2 * 2 * (tableError ↑i / 128 * ((coef e 0 (↑i) j / x) ^ 2 * errorElement e (↑i) j) + …)
        generalize (8 / 7 * delta) ^ drop e i l = y at *
        --> y : ℝ
        --> this : 2 * (|coef e 0 (↑i) j| / x) * (|coef e 0 (↑i) l| / y) * … ≤ … + coef e 0 (↑i) l ^ 2 / y ^ 2 * errorElement e (↑i) l
        --> ⊢ 2 * 2 * (|coef e 0 (↑i) j| * (|coef e 0 (↑i) l| * (tableError ↑i / (x * y) / 64 * …))) ≤ 2 * 2 * (… + tableError ↑i / 128 * ((coef e 0 (↑i) l / y) ^ 2 * errorElement e (↑i) l))
        linear_combination (1 / 32) * mul_le_mul_of_nonneg_left this t0
    _ = _ := by
      by_cases h : w = 0 <;> simp [B, h, formError, slack, ← Finset.mul_sum, ← Finset.sum_div, Finset.sum_add_distrib]
      --> h : w = 0  ⊢ (long)
      ring

lemma ideal_swap {k : Fin 3} (hk : k = 2 ∨ k = 1 ∧ same = 1) (e : ℕ) {w : ℕ} (hw : w < 3) (i : Fin 3)
    (hm : mass i = mass (2 * (k + i) : Fin 3)) : ideal e w i = ideal e w (2 * (k + i)) := by
  have m := mirror_ok H hk
  --> m : Invo size (mirror ↑k) ∧ ∀ j < size, psi (mirror (↑k) j) = psi j ∧ (∀ (w : ℕ), wa w (mirror (↑k) j) = fun m => wa w j (2 * (k + m))) ∧ ∀ (e w : ℕ), w < 3 → ∀ (l : Fin 3), coef e w (↑l) (mirror (↑k) j) = coef e w (↑(2 * (k + l))) j
  refine m.1.sum fun j hj => m.1.sum fun l hl => ?_
  --> j : ℕ;  hj : j < size;  l : ℕ;  hl : l < size
  --> ⊢ coef e w (↑i) (mirror (↑k) j) * coef e w (↑i) (mirror (↑k) l) * Kx (Wt e w ↑i) i (wa w (mirror (↑k) j) + wa w (mirror (↑k) l)) = coef e w (↑(2 * (k + i))) j * coef e w (↑(2 * (k + i))) l * Kx (Wt e w ↑(2 * (k + i))) (2 * (k + i)) (wa w j + wa w l)
  rw [(m.2 j hj).2.2 e w hw, (m.2 l hl).2.2 e w hw, term_swap H hk _ w i hj hl, Wt, Wt, hm]

lemma mean_ok {e w : ℕ} (he : e < 2) (hw : w < 3) (i : Fin 3) : |ideal e w i - mean e w i| ≤ meanError e w i := by
  have h2 := form_ok H he hw (i := 2) (by decide) (fact% H 18).2.1
  --> h2 : |ideal e w 2 - form e w ↑2| ≤ formError e w ↑2
  have h0 : |ideal e w 0 - mean e w 0| ≤ meanError e w 0 := by
    by_cases s : same = 1
    --> s : same = 1
    · rw [ideal_swap H (.inr ⟨rfl, s⟩) e hw 0 (same_mass H s)]
      --> ⊢ |ideal e w (2 * (1 + 0)) - mean e w 0| ≤ meanError e w 0
      simpa [mean, meanError, first, third, s] using h2
    --> s : ¬same = 1
    · simpa [mean, meanError, first, s] using form_ok H he hw (i := 0) (by decide) ((fact% H 18).2.2.resolve_left s)
  obtain rfl | rfl | rfl : i = 0 ∨ i = 1 ∨ i = 2 := by omega
  --> ⊢ |ideal e w 0 - mean e w ↑0| ≤ meanError e w ↑0
  · exact h0
  --> ⊢ |ideal e w 1 - mean e w ↑1| ≤ meanError e w ↑1
  · rw [ideal_swap H (.inl rfl) e hw 1 rfl]; /-> ⊢ |ideal e w (2 * (2 + 1)) - mean e w ↑1| ≤ meanError e w ↑1 -/ simpa [mean, meanError] using h0
  --> ⊢ |ideal e w 2 - mean e w ↑2| ≤ meanError e w ↑2
  · simpa [mean, meanError, third] using h2

lemma overlap_ok (c : ℕ → ℝ) : ∫ x, GS size c (wa 1) x * GS size psi (wa 1) x = ∑ j ∈ Finset.range size, c j * overlap j := by
  have r : ∀ i, ∀ j < size, overlapRow j = ∑ l ∈ Finset.range size, psi l * Kx (fun _ => 1) i (wa 1 j + wa 1 l) := fun i j hj => by
    --> i : Fin 3;  j : ℕ;  hj : j < size
    --> ⊢ overlapRow j = ∑ l ∈ Finset.range size, psi l * Kx (fun x => 1) i (wa 1 j + wa 1 l)
    rw [overlapRow, Finset.mul_sum]
    --> ⊢ ∑ i ∈ Finset.range size, π ^ 3 * overlapOf (width j 0 + width i 0) (width j 1 + width i 1) (width j 2 + width i 2) (psi i) = …
    refine Finset.sum_congr rfl fun l hl => ?_
    --> l : ℕ;  hl : l ∈ Finset.range size
    --> ⊢ π ^ 3 * overlapOf (width j 0 + width l 0) (width j 1 + width l 1) (width j 2 + width l 2) (psi l) = …
    rw [(Kx_forms ((wa_pos H 1).pd (Finset.mem_range.2 hj) hl) i).1, Zg, det_cyc 0]
    --> ⊢ … = psi l * (π ^ 3 / (((wa 1 j + wa 1 l) 0 * bb (wa 1 j + wa 1 l) 0 + (wa 1 j + wa 1 l) (0 + 1) * (wa 1 j + wa 1 l) (0 + 2)) * √((wa 1 j + wa 1 l) 0 * bb (wa 1 j + wa 1 l) 0 + (wa 1 j + wa 1 l) (0 + 1) * (wa 1 j + wa 1 l) (0 + 2))))
    exact mul_div_left_comm _ _ _
  --> r : ∀ (i : Fin 3), ∀ j < size, overlapRow j = ∑ l ∈ Finset.range size, psi l * Kx (fun x => 1) i (wa 1 j + wa 1 l)
  have := (tame_one.1.form 0 (wa_pos H 1) c psi).2
  --> this : ∫ (x : X), 1 * (GS size c (wa 1) x * GS size psi (wa 1) x) = Fm (Kx (fun x => 1) 0) size c psi (wa 1)
  simp only [one_mul, Fm, mul_assoc, ← Finset.mul_sum] at this
  --> this : ∫ (x : X), GS size c (wa 1) x * GS size psi (wa 1) x = ∑ x ∈ Finset.range size, c x * ∑ i ∈ Finset.range size, psi i * Kx (fun x => 1) 0 (wa 1 x + wa 1 i)
  rw [this]
  --> ⊢ ∑ x ∈ Finset.range size, c x * ∑ i ∈ Finset.range size, psi i * Kx (fun x => 1) 0 (wa 1 x + wa 1 i) = …
  refine Finset.sum_congr rfl fun j hj => ?_
  --> j : ℕ;  hj : j ∈ Finset.range size
  --> ⊢ c j * ∑ i ∈ Finset.range size, psi i * Kx (fun x => 1) 0 (wa 1 j + wa 1 i) = c j * overlap j
  rw [Finset.mem_range] at hj
  --> hj : j < size
  rw [← r 0 j hj]; congr 1
  --> ⊢ overlapRow j = overlap j
  let P := fun n => n < size ∧ overlapRow j = overlapRow n
  have p0 : P j := ⟨hj, rfl⟩
  have pm : ∀ {a b}, P a → P b → P (min a b) := fun {a b} x y => by rcases min_choice a b with e | e <;> rwa [e]
  have ps : ∀ k : Fin 3, k = 2 ∨ k = 1 ∧ same = 1 → ∀ {n}, P n → P (mirror k n) := fun k hk n h => by
    --> k : Fin 3;  hk : k = 2 ∨ k = 1 ∧ same = 1;  n : ℕ;  h : P n  ⊢ P (mirror (↑k) n)
    have m := mirror_ok H hk
    --> m : Invo size (mirror ↑k) ∧ ∀ j < size, psi (mirror (↑k) j) = psi j ∧ (∀ (w : ℕ), wa w (mirror (↑k) j) = fun m => wa w j (2 * (k + m))) ∧ ∀ (e w : ℕ), w < 3 → ∀ (l : Fin 3), coef e w (↑l) (mirror (↑k) j) = coef e w (↑(2 * (k + l))) j
    refine ⟨(m.1 n h.1).1, ?_⟩
    --> ⊢ overlapRow j = overlapRow (mirror (↑k) n)
    rw [h.2, r 0 _ (m.1 n h.1).1, r (2 * (k + 0)) n h.1]
    --> ⊢ ∑ l ∈ Finset.range size, psi l * Kx (fun x => 1) (2 * (k + 0)) (wa 1 n + wa 1 l) = ∑ l ∈ Finset.range size, psi l * Kx (fun x => 1) 0 (wa 1 (mirror (↑k) n) + wa 1 l)
    exact (m.1.sum fun l hl => by rw [(m.2 l hl).1, term_swap H hk _ 1 0 h.1 hl]).symm
  have po : ∀ {n}, P n → P (order 2 n) := fun h => pm h (ps 2 (.inl rfl) h)
  have pl : P (leader j) := by
    unfold leader; split_ifs with s
    --> s : same = 1  ⊢ P (min (order 2 j) (min (order 2 (mirror 1 j)) (order 2 (mirror 1 (mirror 2 j)))))
    exacts [pm (po p0) (pm (po (ps 1 (.inr ⟨rfl, s⟩) p0)) (po (ps 1 (.inr ⟨rfl, s⟩) (ps 2 (.inl rfl) p0)))), po p0]
  unfold overlap leaderRow; split_ifs
  --> h✝ : leader (leader j) = leader j  ⊢ overlapRow j = overlapRow (leader j)
  exacts [pl.2, rfl]
end

/-! The Temple–Goerisch inequality, and the two bounds. -/

lemma temple_point (u p q : ℂ) {W κ : ℝ} (hW : 0 < W) (hκ : 0 < κ) (s c y : ℝ) :
    (s - κ * |s|) * (W * ‖u‖ ^ 2) + c ^ 2 * (s - |s| / κ) * (W * ‖p‖ ^ 2) + 2 * c ^ 2 * (|s| / κ) * y * ⟪q, p⟫ +
      -(c ^ 2 * (|s| / κ) * y ^ 2) * (W⁻¹ * ‖q‖ ^ 2) + 2 * c * s * y * ⟪q, u⟫ ≤ s * (W * ‖u + c • p‖ ^ 2) := by
  have k : ∀ e : ℝ, 0 ≤ |s| / (κ * W) * ‖(κ * W) • u + e • (W • p - y • q)‖ ^ 2 := fun e => by positivity
  rw [← sub_nonneg]
  --> ⊢ 0 ≤ s * (W * ‖u + c • p‖ ^ 2) - (… + 2 * c * s * y * ⟪q, u⟫)
  rcases abs_choice s with e | e <;> [refine (k c).trans_eq ?_; refine (k (-c)).trans_eq ?_] <;>
  · simp only [e, ← real_inner_self_eq_norm_sq, inner_add_left, inner_add_right, inner_sub_left, inner_sub_right, real_inner_smul_left,
      real_inner_smul_right, real_inner_comm u p, real_inner_comm u q, real_inner_comm p q]
    field_simp; ring

/-- The function in the representation where term `w` is a multiplier. -/
def Tr (w : ℕ) (f : X → ℝ) (p : X) : ℂ := if w = 0 then ((2 * π) ^ 3)⁻¹ • FT om f p else f p

lemma Tr_inner (w : ℕ) {f g : X → ℝ} (hf : Dom f) (hg : Dom g) :
    Integrable (fun p => ⟪Tr w f p, Tr w g p⟫) ∧ ∫ p, ⟪Tr w f p, Tr w g p⟫ = ∫ x, f x * g x := by
  unfold Tr; split_ifs
  --> h✝ : w = 0
  --> ⊢ Integrable (fun p => ⟪((2 * π) ^ 3)⁻¹ • FT om f p, ((2 * π) ^ 3)⁻¹ • FT om g p⟫) volume ∧ ∫ (p : X), ⟪((2 * π) ^ 3)⁻¹ • FT om f p, ((2 * π) ^ 3)⁻¹ • FT om g p⟫ = ∫ (x : X), f x * g x
  · have := planch6 f g hf.l12 hg.l12
    --> this : Integrable (fun p => ⟪FT om f p, FT om g p⟫) volume ∧ ∫ (p : X), ⟪FT om f p, FT om g p⟫ = (2 * π) ^ 6 * ∫ (x : X), f x * g x
    simp only [real_inner_smul_left, real_inner_smul_right, integral_const_mul, this.2]
    --> ⊢ Integrable (fun p => ((2 * π) ^ 3)⁻¹ * (((2 * π) ^ 3)⁻¹ * ⟪FT om f p, FT om g p⟫)) volume ∧ ((2 * π) ^ 3)⁻¹ * (((2 * π) ^ 3)⁻¹ * ((2 * π) ^ 6 * ∫ (x : X), f x * g x)) = ∫ (x : X), f x * g x
    exact ⟨(this.1.const_mul _).const_mul _, by field_simp⟩
  --> h✝ : ¬w = 0
  --> ⊢ Integrable (fun p => ⟪↑(f p), ↑(g p)⟫) volume ∧ ∫ (p : X), ⟪↑(f p), ↑(g p)⟫ = ∫ (x : X), f x * g x
  · have : ∀ a b : ℝ, ⟪(a : ℂ), (b : ℂ)⟫ = a * b := fun a b => by simp [Complex.inner, mul_comm]
    simpa only [this, and_true] using hf.l12.mul hg.l12

lemma Tr_comb (w : ℕ) {f g : X → ℝ} (hf : Dom f) (hg : Dom g) (c : ℝ) (p : X) :
    Tr w (fun x => f x + c * g x) p = Tr w f p + c • Tr w g p := by
  unfold Tr; split_ifs
  --> h✝ : w = 0
  --> ⊢ ((2 * π) ^ 3)⁻¹ • FT om (fun x => f x + c * g x) p = ((2 * π) ^ 3)⁻¹ • FT om f p + c • ((2 * π) ^ 3)⁻¹ • FT om g p
  · simp only [FT, Complex.ofReal_add, Complex.ofReal_mul, mul_add, mul_left_comm _ (c : ℂ)]
    --> ⊢ ((2 * π) ^ 3)⁻¹ • ∫ (x : X), Complex.exp (-Complex.I * ↑(om p x)) * ↑(f x) + ↑c * (Complex.exp (-Complex.I * ↑(om p x)) * ↑(g x)) = (((2 * π) ^ 3)⁻¹ • ∫ (x : X), Complex.exp (-Complex.I * ↑(om p x)) * ↑(f x)) + c • ((2 * π) ^ 3)⁻¹ • ∫ (x : X), Complex.exp (-Complex.I * ↑(om p x)) * ↑(g x)
    rw [integral_add (FT_int (om_cont p) hf.int) ((FT_int (om_cont p) hg.int).const_mul _), integral_const_mul]
    --> ⊢ ((2 * π) ^ 3)⁻¹ • ((∫ (a : X), Complex.exp (-Complex.I * ↑(om p a)) * ↑(f a)) + ↑c * ∫ (a : X), Complex.exp (-Complex.I * ↑(om p a)) * ↑(g a)) = …
    simp only [Complex.real_smul]; /-> ⊢ ↑((2 * π) ^ 3)⁻¹ * … = (↑((2 * π) ^ 3)⁻¹ * ∫ (a : X), Complex.exp (-Complex.I * ↑(om p a)) * ↑(f a)) + ↑c * (↑((2 * π) ^ 3)⁻¹ * ∫ (a : X), Complex.exp (-Complex.I * ↑(om p a)) * ↑(g a)) -/ ring
  --> h✝ : ¬w = 0  ⊢ ↑((fun x => f x + c * g x) p) = ↑(f p) + c • ↑(g p)
  · simp

lemma Tr_sq (w : ℕ) (f : X → ℝ) (p : X) : ‖Tr w f p‖ ^ 2 = if w = 0 then den f p else f p ^ 2 := by
  unfold Tr; split_ifs
  --> h✝ : w = 0  ⊢ ‖((2 * π) ^ 3)⁻¹ • FT om f p‖ ^ 2 = den f p
  · rw [norm_smul, norm_of_nonneg (by positivity), den]; /-> ⊢ (((2 * π) ^ 3)⁻¹ * ‖FT om f p‖) ^ 2 = ‖FT om f p‖ ^ 2 / (2 * π) ^ 6 -/ ring
  --> h✝ : ¬w = 0  ⊢ ‖↑(f p)‖ ^ 2 = f p ^ 2
  · simp

section
open Numerics hiding erf

def Qw (w : ℕ) (i : Fin 3) (f : X → ℝ) : ℝ := ∫ p, Wt 0 w i ‖rr i p‖ * ‖Tr w f p‖ ^ 2
def trial : X → ℝ := GS size psi (wa 1)

lemma Qw_int (w : ℕ) (i : Fin 3) {f : X → ℝ} (g : Good f) : Integrable fun p => Wt 0 w i ‖rr i p‖ * ‖Tr w f p‖ ^ 2 := by
  simp only [Tr_sq]; split_ifs with h
  --> h : w = 0  ⊢ Integrable (fun p => Wt 0 w ↑i ‖rr i p‖ * den f p) volume
  · subst h; /-> ⊢ Integrable (fun p => Wt 0 0 ↑i ‖rr i p‖ * den f p) volume -/ exact ((g.1.spec i).kin (g.nice i) (mass_nn i)).1
  --> h : ¬w = 0  ⊢ Integrable (fun p => Wt 0 w ↑i ‖rr i p‖ * f p ^ 2) volume
  · exact g.1.sq.tame (Wt_tame 0 w i) i

lemma Qw_sum (s : ℕ → ℝ) (f : X → ℝ) : ∑ w ∈ Finset.range 3, ∑ i, s w * Qw w i f =
    ∑ i : Fin 3, (s 0 * (∫ p, Tm (mass i) ‖rr i p‖ * den f p) + (s 1 * (∫ x, ‖rr i x‖ * f x ^ 2) + s 2 * ∫ x, ‖rr i x‖⁻¹ * f x ^ 2)) := by
  rw [Finset.sum_comm]; /-> ⊢ ∑ y, ∑ x ∈ Finset.range 3, s x * Qw x y f = … -/ simp [Finset.sum_range_succ, Qw, Tr_sq, Wt, add_assoc]

lemma En_eq {f : X → ℝ} (g : Good f) : En masses tension coulomb f = ∑ w ∈ Finset.range 3, ∑ i, strength w * Qw w i f := by
  rw [Qw_sum]
  --> ⊢ En masses tension coulomb f = ∑ i, ((strength 0 * ∫ (p : X), Tm (mass ↑i) ‖rr i p‖ * den f p) + ((strength 1 * ∫ (x : X), ‖rr i x‖ * f x ^ 2) + strength 2 * ∫ (x : X), ‖rr i x‖⁻¹ * f x ^ 2))
  refine Finset.sum_congr rfl fun i _ => ?_
  --> i : Fin 3;  x✝ : i ∈ Finset.univ
  --> ⊢ ((masses i * ∫ (x : X), f x ^ 2) + Kf (masses i) 0 fun v => Dif f (dd i v)) + ((tension * ∫ (x : X), ‖rr i x‖ * f x ^ 2) - coulomb * ∫ (x : X), ‖rr i x‖⁻¹ * f x ^ 2) = … + …
  rw [((g.1.spec i).kin (g.nice i) (mass_nn i)).2, g.1.total, mass_eq, sigma_eq.1, alpha_eq.1]
  --> ⊢ ((mass ↑i * ∫ (x : X), f x ^ 2) + Kf (mass ↑i) 0 fun v => Dif f (dd i v)) + ((sigma * ∫ (x : X), ‖rr i x‖ * f x ^ 2) - alpha * ∫ (x : X), ‖rr i x‖⁻¹ * f x ^ 2) = strength 0 * ((mass ↑i * ∫ (x : X), f x ^ 2) + Kf (mass ↑i) 0 fun v => Dif f (dd i v)) + …
  simp [strength, sub_eq_add_neg]

variable (H : Facts)
include H

lemma gap' {f : X → ℝ} (g : Good f) (ev : ∀ x, f (-x) = f x) (h0 : gain = 0 ∨ ∫ x, gs rb x * ((Phi (zz x))⁻¹ * f x) = 0) :
    eLow * (∫ x, f x ^ 2) ≤ ∑ w ∈ Finset.range 3, ∑ i, (strength w - kappa w * |strength w|) * Qw w i f := by
  rw [Qw_sum]
  --> ⊢ eLow * ∫ (x : X), f x ^ 2 ≤ ∑ i, (((strength 0 - kappa 0 * |strength 0|) * ∫ (p : X), Tm (mass ↑i) ‖rr i p‖ * den f p) + (((strength 1 - kappa 1 * |strength 1|) * ∫ (x : X), ‖rr i x‖ * f x ^ 2) + (strength 2 - kappa 2 * |strength 2|) * ∫ (x : X), ‖rr i x‖⁻¹ * f x ^ 2))
  refine (gap H g ev h0).trans_eq (Finset.sum_congr rfl fun i _ => ?_)
  --> i : Fin 3;  x✝ : i ∈ Finset.univ
  --> ⊢ ((1 - kappa 0) * …) + (((1 - kappa 1) * sigma * ∫ (x : X), ‖rr i x‖ * f x ^ 2) - (1 + kappa 2) * alpha * ∫ (x : X), ‖rr i x‖⁻¹ * f x ^ 2) = ((strength 0 - kappa 0 * |strength 0|) * ∫ (p : X), Tm (mass ↑i) ‖rr i p‖ * den f p) + …
  simp [strength, abs_of_nonneg sigma_eq.2, abs_of_nonneg alpha_eq.2]; /-> ⊢ … - … = ((sigma - kappa 1 * sigma) * ∫ (x : X), ‖rr i x‖ * f x ^ 2) + (-alpha - kappa 2 * alpha) * ∫ (x : X), ‖rr i x‖⁻¹ * f x ^ 2 -/ ring

lemma ideal_eq (e w : ℕ) (i : Fin 3) {c : ℕ → ℝ} (hc : ∀ j, c j = if e = 0 then psi j else aux w i j) :
    Integrable (fun p => Wt e w i ‖rr i p‖ * ‖Tr w (GS size c (wa 1)) p‖ ^ 2) ∧
    ∫ p, Wt e w i ‖rr i p‖ * ‖Tr w (GS size c (wa 1)) p‖ ^ 2 = ideal e w i := by
  have : ∀ p, Tr w (GS size c (wa 1)) p = GS size (coef e w i) (wa w) p := fun p => by
    --> p : X  ⊢ Tr w (GS size c (wa 1)) p = ↑(GS size (coef e w ↑i) (wa w) p)
    unfold coef; simp only [← hc]
    --> ⊢ Tr w (GS size c (wa 1)) p = ↑(GS size (fun j => c j / if w = 0 then 8 * widthD j * √(widthD j) else 1) (wa w) p)
    cases w
    --> hc : ∀ (j : ℕ), c j = if e = 0 then psi j else aux 0 (↑i) j
    --> ⊢ Tr 0 (GS size c (wa 1)) p = ↑(GS size (fun j => c j / if 0 = 0 then 8 * widthD j * √(widthD j) else 1) (wa 0) p)
    · rw [Tr, if_pos rfl, FT_GS (wa_pos H 1), Complex.real_smul, ← Complex.ofReal_mul, inv_mul_cancel_left₀ (by positivity)]; /-> ⊢ ↑(GS size (fun j => c j / (8 * det (wa 1 j) * √(det (wa 1 j)))) (fun j => dual (wa 1 j)) p) = … -/ rfl
    --> hc : ∀ (j : ℕ), c j = if e = 0 then psi j else aux (n✝ + 1) (↑i) j
    --> ⊢ Tr (n✝ + 1) (GS size c (wa 1)) p = ↑(GS size (fun j => c j / if n✝ + 1 = 0 then 8 * widthD j * √(widthD j) else 1) (wa (n✝ + 1)) p)
    · simp [Tr]; /-> ⊢ GS size c (wa 1) p = GS size (fun j => c j) (wa (n✝ + 1)) p -/ rfl
  simp only [this, Complex.norm_real, Real.norm_eq_abs, sq_abs]; simp only [pow_two]
  --> ⊢ Integrable (fun p => Wt e w ↑i ‖rr i p‖ * (GS size (coef e w ↑i) (wa w) p * GS size (coef e w ↑i) (wa w) p)) volume ∧ ∫ (p : X), Wt e w ↑i ‖rr i p‖ * (GS size (coef e w ↑i) (wa w) p * GS size (coef e w ↑i) (wa w) p) = ideal e w i
  exact (Wt_tame e w i).form i (wa_pos H w) _ _

lemma above_ok (s : ℝ) {w : ℕ} (hw : w < 3) (i : Fin 3) : s * Qw w i trial ≤ above s w i := by
  have := (le_abs_self _).trans ((abs_mul _ _).trans_le (mul_le_mul_of_nonneg_left (mean_ok H two_pos hw i) (abs_nonneg s)))
  --> this : s * (ideal 0 w i - mean 0 w ↑i) ≤ |s| * meanError 0 w ↑i
  rw [Qw, trial, (ideal_eq H 0 w i (c := psi) fun _ => rfl).2, above]; /-> ⊢ s * ideal 0 w i ≤ s * mean 0 w ↑i + |s| * meanError 0 w ↑i -/ linarith

lemma above_sum (s : ℕ → ℝ) : ∑ w ∈ Finset.range 3, ∑ i, s w * Qw w i trial ≤ ∑ w ∈ Finset.range 3, ∑ i ∈ Finset.range 3, above (s w) w i :=
  Finset.sum_le_sum fun w hw => by rw [Finset.sum_range]; /-> ⊢ ∑ i, s w * Qw w i trial ≤ ∑ i, above (s w) w ↑i -/ exact Finset.sum_le_sum fun i _ => above_ok H _ (Finset.mem_range.1 hw) i

lemma trial_norm : ∫ x, trial x ^ 2 = normSq := by simp only [pow_two]; /-> ⊢ ∫ (x : X), trial x * trial x = normSq -/ exact overlap_ok H psi

lemma temple_term {u : X → ℝ} (g : Good u) (c : ℝ) {w : ℕ} (hw : w < 3) (i : Fin 3) :
    (strength w - kappa w * |strength w|) * Qw w i u - c ^ 2 * (above (-strength w) w i + |strength w| / kappa w * Numerics.residual w i) +
      2 * c * stretch * (strength w * ∫ x, GS size (aux w i) (wa 1) x * u x) ≤ strength w * Qw w i fun x => u x + c * trial x := by
  have gt : Good trial := (wa_pos H 1).good _
  have dq := (wa_pos H 1).dom (aux w i)
  --> dq : Dom (GS size (aux w ↑i) (wa 1))
  have k0 := (fact% H 0).1 w hw
  --> k0 : 0 < kappa w
  have inv : ∀ r, Wt 1 w i r = (Wt 0 w i r)⁻¹ := fun r => by interval_cases w <;> simp [Wt]
  have a4 := ideal_eq H 1 w i (c := aux w i) fun _ => rfl
  --> a4 : Integrable (fun p => Wt 1 w ↑i ‖rr i p‖ * ‖Tr w (GS size (aux w ↑i) (wa 1)) p‖ ^ 2) volume ∧ ∫ (p : X), Wt 1 w ↑i ‖rr i p‖ * ‖Tr w (GS size (aux w ↑i) (wa 1)) p‖ ^ 2 = ideal 1 w i
  simp only [inv] at a4
  --> a4 : Integrable (fun p => (Wt 0 w ↑i ‖rr i p‖)⁻¹ * …) volume ∧ ∫ (p : X), (Wt 0 w ↑i ‖rr i p‖)⁻¹ * … = ideal 1 w i
  have a3 := Tr_inner w dq gt.1
  --> a3 : Integrable (fun p => ⟪Tr w (GS size (aux w ↑i) (wa 1)) p, Tr w trial p⟫) volume ∧ ∫ (p : X), ⟪Tr w (GS size (aux w ↑i) (wa 1)) p, Tr w trial p⟫ = ∫ (x : X), GS size (aux w ↑i) (wa 1) x * trial x
  have a5 := Tr_inner w dq g.1
  --> a5 : Integrable (fun p => ⟪Tr w (GS size (aux w ↑i) (wa 1)) p, Tr w u p⟫) volume ∧ ∫ (p : X), ⟪Tr w (GS size (aux w ↑i) (wa 1)) p, Tr w u p⟫ = ∫ (x : X), GS size (aux w ↑i) (wa 1) x * u x
  have i1 := (Qw_int w i g).const_mul; have i2 := (Qw_int w i gt).const_mul
  --> i1 : ∀ (c : ℝ), Integrable (fun x => c * (Wt 0 w ↑i ‖rr i x‖ * ‖Tr w u x‖ ^ 2)) volume
  --> i2 : ∀ (c : ℝ), Integrable (fun x => c * (Wt 0 w ↑i ‖rr i x‖ * ‖Tr w trial x‖ ^ 2)) volume
  have i3 := a3.1.const_mul; have i4 := a4.1.const_mul; have i5 := a5.1.const_mul
  --> i3 : ∀ (c : ℝ), Integrable (fun x => c * ⟪Tr w (GS size (aux w ↑i) (wa 1)) x, Tr w trial x⟫) volume
  --> i4 : ∀ (c : ℝ), Integrable (fun x => c * ((Wt 0 w ↑i ‖rr i x‖)⁻¹ * ‖Tr w (GS size (aux w ↑i) (wa 1)) x‖ ^ 2)) volume
  --> i5 : ∀ (c : ℝ), Integrable (fun x => c * ⟪Tr w (GS size (aux w ↑i) (wa 1)) x, Tr w u x⟫) volume
  have I := integral_mono_ae (((((i1 (strength w - kappa w * |strength w|)).fun_add (i2 (c ^ 2 * (strength w - |strength w| / kappa w)))).fun_add
    (i3 (2 * c ^ 2 * (|strength w| / kappa w) * stretch))).fun_add (i4 (-(c ^ 2 * (|strength w| / kappa w) * stretch ^ 2)))).fun_add
    (i5 (2 * c * strength w * stretch)))
    ((Qw_int w i (g.comb gt c)).const_mul (strength w)) ((rr_ae i).mono fun p hp => by
      --> p : X;  hp : rr i p ≠ 0  ⊢ (long)
      have r := norm_pos_iff.2 hp
      --> r : 0 < ‖rr i p‖  ⊢ (long)
      have t := r.trans_le (le_Tm (mass i) _)
      --> t : 0 < Tm (mass ↑i) ‖rr i p‖  ⊢ (long)
      simp only [Tr_comb w g.1 gt.1]
      exact temple_point _ _ _ (by unfold Wt; split_ifs <;> positivity) k0 _ _ _)
  rw [integral_add ((((i1 _).fun_add (i2 _)).fun_add (i3 _)).fun_add (i4 _)) (i5 _), integral_add (((i1 _).fun_add (i2 _)).fun_add (i3 _)) (i4 _),
    integral_add ((i1 _).fun_add (i2 _)) (i3 _), integral_add (i1 _) (i2 _)] at I
  simp only [integral_const_mul, a3.2, a4.2, a5.2, ← Qw.eq_1] at I
  --> I : ((strength w - kappa w * |strength w|) * Qw w i u + c ^ 2 * (strength w - |strength w| / kappa w) * Qw w i trial + 2 * c ^ 2 * (|strength w| / kappa w) * stretch * ∫ (x : X), GS size (aux w ↑i) (wa 1) x * trial x) + -(c ^ 2 * (|strength w| / kappa w) * stretch ^ 2) * ideal 1 w i + 2 * c * strength w * stretch * ∫ (x : X), GS size (aux w ↑i) (wa 1) x * u x ≤ strength w * Qw w i fun x => u x + c * trial x
  rw [show ∫ x, GS size (aux w i) (wa 1) x * trial x = cross w i from overlap_ok H _] at I
  --> I : … + … * cross w ↑i + … + … ≤ …
  have r : Qw w i trial - 2 * stretch * cross w i + stretch ^ 2 * ideal 1 w i ≤ Numerics.residual w i := by
    rw [Qw, trial, (ideal_eq H 0 w i (c := psi) fun _ => rfl).2, Numerics.residual]
    --> ⊢ ideal 0 w i - 2 * stretch * cross w ↑i + stretch ^ 2 * ideal 1 w i ≤ mean 0 w ↑i + meanError 0 w ↑i - 2 * stretch * cross w ↑i + stretch ^ 2 * (mean 1 w ↑i + meanError 1 w ↑i)
    linarith [(abs_le.1 (mean_ok H two_pos hw i)).2, mul_le_mul_of_nonneg_left (abs_le.1 (mean_ok H one_lt_two hw i)).2 (sq_nonneg stretch)]
  linarith [mul_le_mul_of_nonneg_left r (by positivity : 0 ≤ c ^ 2 * (|strength w| / kappa w)),
    mul_le_mul_of_nonneg_left (above_ok H (-strength w) hw i) (sq_nonneg c)]

theorem lower_bound : Claim eLow := claim_of (fun i => mass_eq i ▸ mass_nn i) fun f g ev => by
  --> ⊢ eLow * ∫ (x : X), f x ^ 2 ≤ En masses tension coulomb f
  by_cases g0 : gain = 0
  --> g0 : gain = 0
  · rw [En_eq g]
    --> ⊢ eLow * ∫ (x : X), f x ^ 2 ≤ ∑ w ∈ Finset.range 3, ∑ i, strength w * Qw w i f
    refine (gap' H g ev (.inl g0)).trans (Finset.sum_le_sum fun w hw => Finset.sum_le_sum fun i _ => ?_)
    --> w : ℕ;  hw : w ∈ Finset.range 3;  i : Fin 3;  x✝ : i ∈ Finset.univ
    --> ⊢ (strength w - kappa w * |strength w|) * Qw w i f ≤ strength w * Qw w i f
    exact mul_le_mul_of_nonneg_right (sub_le_self _ (mul_nonneg ((fact% H 0).1 w (Finset.mem_range.1 hw)).le (abs_nonneg _)))
      (integral_nonneg fun p => mul_nonneg (by unfold Wt Tm; split_ifs <;> positivity) (sq_nonneg _))
  --> g0 : ¬gain = 0
  have gt : Good trial := (wa_pos H 1).good _
  have et : ∀ x, trial (-x) = trial x := fun x => by simp only [trial, GS, gs_neg]
  have ne : ∫ x, gs rb x * ((Phi (zz x))⁻¹ * trial x) ≠ 0 := fun h =>
    ((fact% H 20).resolve_left g0).not_ge (trial_norm H ▸ (gap' H gt et (.inr h)).trans (above_sum H _))
  have int := fun {f : X → ℝ} (d : Dom f) => ((dom_quot H d).mul (K := 1) (gs_cont rb) fun x => by simpa [gs] using (rb_pd H).nn x).int
  --> int : ∀ {f : X → ℝ}, Dom f → Integrable (fun x => gs rb x * ((Phi (zz x))⁻¹ * f x)) volume
  obtain ⟨u, c, gu, eu, h0, rfl⟩ : ∃ u c, Good u ∧ (∀ x, u (-x) = u x) ∧ ∫ x, gs rb x * ((Phi (zz x))⁻¹ * u x) = 0 ∧ f = fun x => u x + c * trial x := by
    obtain ⟨c, hc⟩ : ∃ c, c * ∫ x, gs rb x * ((Phi (zz x))⁻¹ * trial x) = ∫ x, gs rb x * ((Phi (zz x))⁻¹ * f x) := ⟨_, div_mul_cancel₀ _ ne⟩
    refine ⟨_, c, g.comb gt (-c), fun x => by simp only [ev, et], ?_, by simp⟩
    --> ⊢ ∫ (x : X), gs rb x * ((Phi (zz x))⁻¹ * (f x + -c * trial x)) = 0
    simp only [mul_add, mul_left_comm _ (-c)]
    --> ⊢ ∫ (x : X), gs rb x * ((Phi (zz x))⁻¹ * f x) + -c * (gs rb x * ((Phi (zz x))⁻¹ * trial x)) = 0
    rw [integral_add (int g.1) ((int gt.1).const_mul _), integral_const_mul]; /-> ⊢ (∫ (a : X), gs rb a * ((Phi (zz a))⁻¹ * f a)) + -c * ∫ (a : X), gs rb a * ((Phi (zz a))⁻¹ * trial a) = 0 -/ linarith
  --> ⊢ eLow * ∫ (x : X), (fun x => u x + c * trial x) x ^ 2 ≤ En masses tension coulomb fun x => u x + c * trial x
  have T := Finset.sum_le_sum fun w hw => Finset.sum_le_sum fun i (_ : i ∈ Finset.univ) => temple_term H gu c (Finset.mem_range.1 hw : w < 3) i
  --> T : ∑ i ∈ Finset.range 3, ∑ i_1, ((strength i - kappa i * |strength i|) * Qw i i_1 u - c ^ 2 * (above (-strength i) i ↑i_1 + |strength i| / kappa i * Numerics.residual i ↑i_1) + 2 * c * stretch * (strength i * ∫ (x : X), GS size (aux i ↑i_1) (wa 1) x * u x)) ≤ ∑ i ∈ Finset.range 3, ∑ i_1, strength i * Qw i i_1 fun x => u x + c * trial x
  rw [En_eq g]
  --> ⊢ … ≤ ∑ w ∈ Finset.range 3, ∑ i, strength w * Qw w i fun x => u x + c * trial x
  refine le_trans ?_ T
  --> ⊢ … ≤ ∑ i ∈ Finset.range 3, ∑ i_1, ((strength i - kappa i * |strength i|) * Qw i i_1 u - c ^ 2 * (above (-strength i) i ↑i_1 + |strength i| / kappa i * Numerics.residual i ↑i_1) + 2 * c * stretch * (strength i * ∫ (x : X), GS size (aux i ↑i_1) (wa 1) x * u x))
  have F := mul_nonpos_of_nonneg_of_nonpos (sq_nonneg c) ((fact% H 19).resolve_left g0)
  --> F : c ^ 2 * (eLow * normSq + ∑ w ∈ Finset.range 3, ∑ i ∈ Finset.range 3, (above (-strength w) w i + |strength w| / kappa w * Numerics.residual w i)) ≤ 0
  have G := gap' H gu eu (.inr h0)
  --> G : eLow * ∫ (x : X), u x ^ 2 ≤ ∑ w ∈ Finset.range 3, ∑ i, (strength w - kappa w * |strength w|) * Qw w i u
  have S : ∑ w ∈ Finset.range 3, ∑ i : Fin 3, strength w * ∫ x, GS size (aux w i) (wa 1) x * u x = eMid * ∫ x, trial x * u x := by
    have j := fun w (i : Fin 3) (_ : i ∈ Finset.univ) => (((wa_pos H 1).dom (aux w i)).l12.mul gu.1.l12).const_mul (strength w)
    --> j : ∀ (w : ℕ), ∀ i ∈ Finset.univ, Integrable (fun x => strength w * (GS size (aux w ↑i) (wa 1) x * u x)) volume
    simp only [← integral_const_mul, ← fun w => integral_finsetSum _ (j w)]
    --> ⊢ ∑ x ∈ Finset.range 3, ∫ (a : X), ∑ i, strength x * (GS size (aux x ↑i) (wa 1) a * u a) = ∫ (a : X), eMid * (trial a * u a)
    rw [← integral_finsetSum _ fun w _ => integrable_finsetSum _ (j w)]
    --> ⊢ ∫ (a : X), ∑ i ∈ Finset.range 3, ∑ i_1, strength i * (GS size (aux i ↑i_1) (wa 1) a * u a) = ∫ (a : X), eMid * (trial a * u a)
    congr 1; ext x
    --> x : X
    --> ⊢ ∑ i ∈ Finset.range 3, ∑ i_1, strength i * (GS size (aux i ↑i_1) (wa 1) x * u x) = eMid * (trial x * u x)
    simp only [← mul_assoc, ← Finset.sum_mul]; congr 1
    --> ⊢ ∑ i ∈ Finset.range 3, ∑ i_1, strength i * GS size (aux i ↑i_1) (wa 1) x = eMid * trial x
    simp only [Finset.sum_range_succ, Finset.sum_range_zero, zero_add, Fin.sum_univ_three, trial, GS, Finset.mul_sum, ← Finset.sum_add_distrib]
    refine Finset.sum_congr rfl fun j _ => ?_
    --> j : ℕ;  x✝ : j ∈ Finset.range size  ⊢ (long)
    simp [aux, defect, Finset.sum_range_succ, strength]; ring
  have N : ∫ x, (u x + c * trial x) ^ 2 = (∫ x, u x ^ 2) + 2 * c * (∫ x, trial x * u x) + c ^ 2 * normSq := by
    have j := (gt.1.l12.mul gu.1.l12).const_mul (2 * c)
    --> j : Integrable (fun x => 2 * c * (trial x * u x)) volume
    rw [← trial_norm H, ← integral_const_mul, ← integral_const_mul, ← integral_add gu.1.sq.int j,
      ← integral_add (gu.1.sq.int.fun_add j) (gt.1.sq.int.const_mul _)]
    --> ⊢ ∫ (x : X), (u x + c * trial x) ^ 2 = ∫ (a : X), u a ^ 2 + 2 * c * (trial a * u a) + c ^ 2 * trial a ^ 2
    congr 1; ext x; /-> x : X  ⊢ (u x + c * trial x) ^ 2 = u x ^ 2 + 2 * c * (trial x * u x) + c ^ 2 * trial x ^ 2 -/ ring
  rw [N]
  --> ⊢ eLow * (((∫ (x : X), u x ^ 2) + 2 * c * ∫ (x : X), trial x * u x) + c ^ 2 * normSq) ≤ …
  have S2 := congrArg (fun x => c * (stretch * x)) S
  --> S2 : c * (stretch * ∑ w ∈ Finset.range 3, ∑ i, strength w * ∫ (x : X), GS size (aux w ↑i) (wa 1) x * u x) = c * (stretch * (eMid * ∫ (x : X), trial x * u x))
  simp only [← mul_assoc stretch eMid, show stretch * eMid = eLow from div_mul_cancel₀ _ (fact% H 17).1.ne'] at S2
  --> S2 : … = c * (eLow * ∫ (x : X), trial x * u x)
  simp only [Finset.sum_range_succ, Finset.sum_range_zero, Fin.sum_univ_three, Fin.val_zero, Fin.val_one, Fin.val_two] at F G S2 ⊢
  linarith

theorem upper_bound : ¬Claim eUp := fun h => by
  --> ⊢ False
  have gt : Good trial := (wa_pos H 1).good _
  have := of_claim (fun i => mass_eq i ▸ mass_nn i) h (f := trial) (GS_smooth _ _ _) gt
  --> this : eUp * ∫ (x : X), trial x ^ 2 ≤ En masses tension coulomb trial
  rw [En_eq gt, trial_norm H] at this
  --> this : eUp * normSq ≤ ∑ w ∈ Finset.range 3, ∑ i, strength w * Qw w i trial
  linarith [above_sum H strength, fact% H 21]

theorem bounds {a b : ℝ} (ha : eLow = a) (hb : eUp = b) : Claim a ∧ ¬Claim b := ha ▸ hb ▸ ⟨lower_bound H, upper_bound H⟩
end

end Q
end

theorem main : Facts → Claim (2.0066004930360448889283487812233) ∧ ¬Claim (2.006600493036044888928348781352) :=
  fun h => Q.bounds h (by norm_num [Numerics.eLow]) (by norm_num [Numerics.eUp])
```
